# Three negative kaons and one neon-20 nucleus: energy: bounds proved in Lean

## Problem

I want rigorous lower and upper bounds on the ground-state energy of three negative kaons and one neon-20 nucleus, in hartree. The Hamiltonian is the nonrelativistic Coulomb one for point charges, with no other interaction. All the particles move, and the Lean file below gives their masses in electron masses. Each negative kaon is a boson of spin 0.

## Result

The exact value is between -124307.52 and -124228.9101. The bounds differ by 0.063% of the size of the lower one.

## The claim in Lean 4

```lean
import Mathlib

open MeasureTheory

abbrev Space := EuclideanSpace ℝ (Fin 3)

/-- `N` quantum particles: their masses, their potential energy, and a condition on their wave function. -/
structure Particles (N : ℕ) where
  mass : Fin N → ℝ
  potential : (Fin N → Space) → ℝ
  Allowed : ((Fin N → Space) → ℝ) → Prop

def Particles.IsState {N : ℕ} (S : Particles N) (ψ : (Fin N → Space) → ℝ) : Prop :=
  ContDiff ℝ (⊤ : ℕ∞) ψ ∧ HasCompactSupport ψ ∧ S.Allowed ψ ∧ ∫ x, ψ x ^ 2 = 1

noncomputable def kinetic {N : ℕ} (mass : Fin N → ℝ) (ψ : (Fin N → Space) → ℝ)
    (x : Fin N → Space) : ℝ :=
  ∑ i, ∑ k, fderiv ℝ ψ x (Pi.single i (EuclideanSpace.single k 1)) ^ 2 / (2 * mass i)

noncomputable def Particles.energy {N : ℕ} (S : Particles N) (ψ : (Fin N → Space) → ℝ) : ℝ :=
  ∫ x, (kinetic S.mass ψ x + S.potential x * ψ x ^ 2)

noncomputable def Particles.groundEnergy {N : ℕ} (S : Particles N) : ℝ :=
  sInf (S.energy '' {ψ | S.IsState ψ})

/-- The Pauli principle for electrons, of which the first `up` have spin up and the rest spin down. -/
def Pauli {N : ℕ} (up : ℕ) (ψ : (Fin N → Space) → ℝ) : Prop :=
  ∀ i j : Fin N, i ≠ j → (i.val < up ↔ j.val < up) → ∀ x, ψ (x ∘ Equiv.swap i j) = -ψ x

/-- The Coulomb energy of electrons at `x`, among nuclei given as (charge, position). -/
noncomputable def coulomb {N : ℕ} (nuclei : List (ℝ × Space)) (x : Fin N → Space) : ℝ :=
  ∑ i, ((∑ j ∈ Finset.Iio i, 1 / ‖x i - x j‖) - (nuclei.map fun n => n.1 / ‖x i - n.2‖).sum)

/-- The Coulomb repulsion of the nuclei, with each pair counted once. -/
noncomputable def nuclearRepulsion : List (ℝ × Space) → ℝ
  | [] => 0
  | n :: rest => (rest.map fun m => n.1 * m.1 / ‖n.2 - m.2‖).sum + nuclearRepulsion rest

/-- `N` electrons, `up` of them with spin up, among fixed nuclei. -/
noncomputable def molecule (N up : ℕ) (nuclei : List (ℝ × Space)) : Particles N where
  mass _ := 1
  potential x := coulomb nuclei x + nuclearRepulsion nuclei
  Allowed := Pauli up

/-- The same particles, with a further condition on their wave function. -/
def Particles.restrict {N : ℕ} (S : Particles N) (P : ((Fin N → Space) → ℝ) → Prop) : Particles N :=
  { S with Allowed := fun ψ => S.Allowed ψ ∧ P ψ }

/-- The same particles, with `V` added to their potential energy. -/
def Particles.perturb {N : ℕ} (S : Particles N) (V : (Fin N → Space) → ℝ) : Particles N :=
  { S with potential := fun x => S.potential x + V x }

/-- The energy levels, by the min-max principle. They are counted from 0, with multiplicity. -/
noncomputable def Particles.level {N : ℕ} (S : Particles N) (k : ℕ) : ℝ :=
  sInf {E | ∃ ψ : Fin (k + 1) → (Fin N → Space) → ℝ, ∀ c : Fin (k + 1) → ℝ, ∑ a, c a ^ 2 = 1 →
    S.IsState (∑ a, c a • ψ a) ∧ S.energy (∑ a, c a • ψ a) ≤ E}

noncomputable def mean {N : ℕ} (f ψ : (Fin N → Space) → ℝ) : ℝ :=
  ∫ x, f x * ψ x ^ 2

/-- The value of `A` in the ground state, or its least value if there are several: the lower limit of
`A ψ` as the energy of `ψ` tends to the lowest. -/
noncomputable def Particles.groundValue {N : ℕ} (S : Particles N) (A : ((Fin N → Space) → ℝ) → ℝ) : ℝ :=
  sSup {a | ∃ ε > 0, ∀ ψ, S.IsState ψ → S.energy ψ ≤ S.groundEnergy + ε → a ≤ A ψ}

/-- Moving point charges, among any fixed nuclei. Particles with the same label are identical and have
the same spin projection. They are bosons if that label is in `bosons`, and otherwise fermions. -/
noncomputable def moving (N : ℕ) (mass charge : Fin N → ℝ) (label : Fin N → ℕ) (bosons : List ℕ)
    (fixed : List (ℝ × Space)) : Particles N where
  mass := mass
  potential x := (∑ i, ((∑ j ∈ Finset.Iio i, charge i * charge j / ‖x i - x j‖) +
    (fixed.map fun n => charge i * n.1 / ‖x i - n.2‖).sum)) + nuclearRepulsion fixed
  Allowed ψ := ∀ i j, i ≠ j → label i = label j →
    ∀ x, ψ (x ∘ Equiv.swap i j) = if label i ∈ bosons then ψ x else -ψ x

noncomputable def particles : Particles 4 :=
  moving 4
    (mass := ![966.1, 966.1, 966.1, 36434])
    (charge := ![-1, -1, -1, 10])
    (label := ![0, 0, 0, 1])
    (bosons := [0]) (fixed := [])

noncomputable def quantity : ℝ :=
  particles.groundEnergy

def Claim (bound : ℝ) : Prop :=
  bound ≤ quantity
```

## Numerical facts

These assertions were checked in ball arithmetic. The proof assumes them, as the proposition `Facts` about exact real numbers, with their definitions in the namespace `Numerics`. A body of `...` stands for an array in the certificate.

```python
def raw(a:Nat,i:Nat,j:Nat)->Real: ...
def co(a:Nat)->Real: ...
def pm(p:Nat,i:Nat)->Nat:
    return 3 if i==3 else (p+(1+p//3)*i)%3
def mat(a:Nat,p:Nat,i:Nat,j:Nat)->Real:
    return (raw(a,pm(p,i),pm(p,j))+raw(a,pm(p,j),pm(p,i)))/2
def cc(a:Nat,p:Nat,b:Nat,q:Nat,i:Nat,j:Nat)->Real:
    return mat(a,p,i,j)+mat(b,q,i,j)
@table(70,6,70,6,4,4)
def cof(a:Nat,p:Nat,b:Nat,q:Nat,i:Nat,j:Nat)->Real:
    def f(k:Nat,l:Nat)->Real:
        return cc(a,p,b,q,(j+k)%4,(i+l)%4)
    return (-1)**(i+j)*(f(1,1)*(f(2,2)*f(3,3)-f(2,3)*f(3,2))-f(1,2)*(f(2,1)*f(3,3)-f(2,3)*f(3,1))+f(1,3)*(f(2,1)*f(3,2)-f(2,2)*f(3,1)))
@table(70,6,70,6)
def dt(a:Nat,p:Nat,b:Nat,q:Nat)->Real:
    return sum(cc(a,p,b,q,0,i)*cof(a,p,b,q,i,0) for i in range(4))
def ms(i:Nat)->Real:
    return 36434 if i==3 else 966.1
def ch(i:Nat)->Real:
    return 10 if i==3 else -1
def de(i:Nat,j:Nat)->Real:
    return 1 if j==i else 0
def iv(a:Nat,p:Nat,b:Nat,q:Nat,i:Nat,j:Nat)->Real:
    return cof(a,p,b,q,i,j)/dt(a,p,b,q)
def hh(a:Nat,p:Nat,b:Nat,q:Nat)->Real:
    return sum(2/ms(i)*(3/2*sum(mat(a,p,i,k)*iv(a,p,b,q,k,l)*mat(b,q,i,l) for k in range(4) for l in range(4))) for i in range(4))+sum((ch(i)*ch(j)*(2/sqrt(pi)/sqrt(sum((de(i,k)-de(j,k))*iv(a,p,b,q,k,l)*(de(i,l)-de(j,l)) for k in range(4) for l in range(4)))) if j<i else 0) for i in range(4) for j in range(4))
def zz(a:Nat,p:Nat,b:Nat,q:Nat)->Real:
    return (sqrt(pi)**3)**4/sqrt(dt(a,p,b,q))**3
assert all(psd(4,lambda i,j:mat(a,p,i,j)) for a in range(70) for p in range(6))
assert all(0<dt(a,p,b,q) for a in range(70) for p in range(6) for b in range(70) for q in range(6))
nn=sum(co(a)*co(b)*zz(a,p,b,q) for a in range(70) for p in range(6) for b in range(70) for q in range(6))
en=sum(co(a)*co(b)*(zz(a,p,b,q)*hh(a,p,b,q)) for a in range(70) for p in range(6) for b in range(70) for q in range(6))
assert 0<nn
assert show(en/nn)< -124228.9101
```

The certificate's arrays, by value or by size: raw: 70 × 4 × 4; co: 70.

The calls to `show` printed:

```text
[-124228.9101024372894843114 +/- 3.89e-14]
```

## Proof

Comments that start with `-->` or `/->` are Lean's own output: what is new in the first goal and its hypotheses before the next tactic, apart from very long entries. In them, … is a subterm that hasn't changed since that goal or hypothesis was last shown.

```lean
noncomputable section
open Real Filter Topology Matrix
abbrev X := Fin 4 → Space
abbrev Mx := Matrix (Fin 4) (Fin 4) ℝ
def HI (f:X→ℝ) (v:ℝ) := Integrable f ∧ ∫ x,f x=v
lemma HI.eq {f g a b} (h:HI f a) (e:∀x,f x=g x) (k:a=b):HI g b := by rwa [←funext e,←k]
lemma HI.add {f g a b} (h:HI f a) (k:HI g b):HI (fun x=>f x+g x) (a+b) := ⟨h.1.add k.1,by rw [integral_add h.1 k.1,h.2,k.2]⟩
lemma HI.mul {f a} (h:HI f a) (c:ℝ):HI (fun x=>c*f x) (c*a) := ⟨h.1.const_mul c,by rw [integral_const_mul,h.2]⟩
lemma HI.sum {ι:Type} [Fintype ι] {f:ι→X→ℝ} {a:ι→ℝ} (h:∀i,HI (f i) (a i)):HI (fun x=>∑i,f i x) (∑i,a i) := …  -- left out, as it's much like another proof
def lc (w:Fin 4→ℝ) (x:X):Space := ∑i,w i•x i
def act (L:Mx):X→ₗ[ℝ]X where
 toFun x i := lc (L i) x
 map_add' x y := by funext i;simp [lc,Finset.sum_add_distrib]
 map_smul' c x := by funext i;simp [lc,Finset.smul_sum,smul_smul,mul_comm]
lemma adet (L:Mx):(act L).det=L.det^3 := …  -- left out, as it's proved elsewhere
lemma cv (L:Mx) (h:L.det≠0) {f:X→ℝ} {v} (k:HI (fun x=>f (act L x)) v):HI f (|L.det|^3*v) := by
 have d:(act L).det≠0 := by rw [adet];/-> ⊢ det L ^ 3 ≠ 0 -/ positivity
 have m:=Measure.map_linearMap_addHaar_eq_smul_addHaar volume d
 --> m : Measure.map (⇑(act L)) volume = ENNReal.ofReal |(LinearMap.det (act L))⁻¹| • volume
 have e:MeasurableEmbedding (act L) := ((act L).equivOfDetNeZero d).toContinuousLinearEquiv.toHomeomorph.measurableEmbedding
 have i:=e.integrable_map_iff.2 k.1
 --> i : Integrable f (Measure.map (⇑(act L)) volume)
 rw [m,integrable_smul_measure (by simpa using d) (by simp)] at i
 --> i : Integrable f volume
 refine ⟨i,?_⟩
 --> ⊢ ∫ (x : X), f x = |det L| ^ 3 * v
 rw [←k.2,←e.integral_map f,m,integral_smul_measure,ENNReal.toReal_ofReal (abs_nonneg _),adet];/-> ⊢ ∫ (x : X), f x = |det L| ^ 3 * |(det L ^ 3)⁻¹| • ∫ (x : X), f x ∂volume -/ simp [h]
def ga (A:Mx) (x:X):ℝ := exp (-∑i,∑j,A i j*inner ℝ (x i) (x j))
lemma lca (w L x):lc w (act L x)=lc (w ᵥ* L) x := by
 simp [act,lc,vecMul,dotProduct,Fin.sum_univ_four];module
lemma gaa (A L x):ga A (act L x)=ga (Lᵀ*A*L) x := by
 unfold ga;congr 2
 --> ⊢ ∑ i, ∑ j, A i j * inner ℝ ((act L) x i) ((act L) x j) = ∑ i, ∑ j, (Lᵀ * A * L) i j * inner ℝ (x i) (x j)
 simp only [act,LinearMap.coe_mk,AddHom.coe_mk,lc,Fin.sum_univ_four,Matrix.mul_apply,transpose_apply,inner_add_left,inner_add_right,real_inner_smul_left,real_inner_smul_right];ring
def bi (A:Mx) (u w:Fin 4→ℝ) := ∑k,∑l,u k*A k l*w l
lemma rot (w:Fin 4→ℝ):∃(O:Mx) (s:ℝ),0 ≤ s ∧ Oᵀ*O=1 ∧ w ᵥ* O=Pi.single 0 s := by
 by_cases h:w=0
 --> h : w = 0
 · exact ⟨1,0,by simp [h]⟩
 --> h : ¬w = 0
 obtain ⟨u,rfl⟩:∃u:EuclideanSpace ℝ (Fin 4),u.ofLp=w := ⟨WithLp.toLp 2 w,rfl⟩
 --> ⊢ ∃ O s, 0 ≤ s ∧ Oᵀ * O = 1 ∧ u.ofLp ᵥ* O = Pi.single 0 s
 have n:u≠0 := by simpa using h
 obtain ⟨b,hb⟩:=Orthonormal.exists_orthonormalBasis_extension_of_card_eq (𝕜:=ℝ) (ι:=Fin 4) (v:=fun _=>‖u‖⁻¹•u) (s:={0}) (by simp) ⟨fun i=>norm_smul_inv_norm (𝕜:=ℝ) n,fun i j h=>(h (Subsingleton.elim _ _)).elim⟩
 --> b : OrthonormalBasis (Fin 4) ℝ (EuclideanSpace ℝ (Fin 4));  hb : ∀ i ∈ {0}, b i = ‖u‖⁻¹ • u
 have o:=orthonormal_iff_ite.1 b.orthonormal
 --> o : ∀ (i j : Fin 4), inner ℝ (b i) (b j) = if i = j then 1 else 0
 refine ⟨of fun i j=>b j i,‖u‖,norm_nonneg _,?_,?_⟩
 --> ⊢ ((of fun i j => (b j).ofLp i)ᵀ * of fun i j => (b j).ofLp i) = 1
 · ext i j;/-> i j : Fin 4  ⊢ ((of fun i j => (b j).ofLp i)ᵀ * of fun i j => (b j).ofLp i) i j = 1 i j -/ simpa [Matrix.mul_apply,Matrix.one_apply,PiLp.inner_apply,mul_comm] using o i j
 --> ⊢ (u.ofLp ᵥ* of fun i j => (b j).ofLp i) = Pi.single 0 ‖u‖
 · ext j
   --> j : Fin 4  ⊢ (u.ofLp ᵥ* of fun i j => (b j).ofLp i) j = Pi.single 0 ‖u‖ j
   have e:‖u‖•b 0=u := by simp [hb 0 rfl,n]
   have k:=real_inner_smul_right (b j) (b 0) ‖u‖
   --> k : inner ℝ (b j) (‖u‖ • b 0) = ‖u‖ * inner ℝ (b j) (b 0)
   rw [e,o] at k
   --> k : inner ℝ (b j) u = ‖u‖ * if j = 0 then 1 else 0
   simpa [vecMul,dotProduct,PiLp.inner_apply,Pi.single_apply] using k
lemma g0:∫y:Space,exp (-‖y‖^2)=√π^3 := by
 have h:=GaussianFourier.integral_rexp_neg_mul_sq_norm (V:=Space) one_pos
 rw [sqrt_eq_rpow,←rpow_natCast,←rpow_mul pi_pos.le];norm_num at h ⊢;exact h
lemma rad (f:ℝ→ℝ) (n:ℕ) (h:∀r>0,r^2*f r=r^n):∫y:Space,f ‖y‖*exp (-‖y‖^2)=2*π*Gamma ((n+1)/2) := by
 rw [integral_fun_norm_addHaar volume (fun r=>f r*exp (-r^2)),setIntegral_congr_fun measurableSet_Ioi (g:=fun r:ℝ=>r^(n:ℝ)*exp (-r^(2:ℝ))) (fun r hr=>by simp [←h r hr,mul_assoc]),integral_rpow_mul_exp_neg_rpow two_pos (by linarith [n.cast_nonneg (α:=ℝ)])]
 --> ⊢ Module.finrank ℝ Space • volume.real (Metric.ball 0 1) • (1 / 2 * Gamma ((↑n + 1) / 2)) = 2 * π * Gamma ((↑n + 1) / 2)
 simp [Measure.real,EuclideanSpace.volume_ball_fin_three]
 --> ⊢ 3 * ((ENNReal.ofReal (π * 4 / 3)).toReal * (2⁻¹ * Gamma ((↑n + 1) / 2))) = 2 * π * Gamma ((↑n + 1) / 2)
 rw [ENNReal.toReal_ofReal (by positivity)];/-> ⊢ 3 * (π * 4 / 3 * (2⁻¹ * Gamma ((↑n + 1) / 2))) = 2 * π * Gamma ((↑n + 1) / 2) -/ ring
def Z (A:Mx) := (√π^3)^4/√A.det^3
def PD (A:Mx) := A.PosSemidef ∧ 0<A.det
open MatrixOrder in
lemma key {A} (h:PD A) (w) (f:ℝ→ℝ) (hf:∀a b,f (a*b)=f a*f b) (c:ℝ) (hc:0<c) (hi:∫y:Space,f ‖y‖*exp (-‖y‖^2)=c*√π^3):
 0≤bi A⁻¹ w w ∧ HI (fun x=>f ‖lc w x‖*ga A x) (Z A*(c*f √(bi A⁻¹ w w))) := by
 obtain ⟨B,e⟩:=CStarAlgebra.nonneg_iff_eq_star_mul_self.1 h.1.nonneg
 --> B : Matrix (Fin 4) (Fin 4) ℝ;  e : A = star B * B
 change A=Bᵀ*B at e
 have d:IsUnit B.det := by have:=h.2;/-> this : 0 < det A -/ simpa [e] using this
 obtain ⟨O,s,s0,o,hw⟩:=rot (w ᵥ* B⁻¹)
 --> O : Mx;  s : ℝ;  s0 : 0 ≤ s;  o : Oᵀ * O = 1;  hw : w ᵥ* B⁻¹ ᵥ* O = Pi.single 0 s
 have l:(B⁻¹*O)ᵀ*A*(B⁻¹*O)=1 := by
  rw [e,←mul_assoc _ Bᵀ,←transpose_mul,mul_assoc,mul_nonsing_inv_cancel_left _ _ d,o]
 rw [vecMul_vecMul] at hw
 --> hw : w ᵥ* (B⁻¹ * O) = Pi.single 0 s
 generalize B⁻¹*O=L at l hw
 --> L : Matrix (Fin 4) (Fin 4) ℝ;  l : Lᵀ * A * L = 1;  hw : w ᵥ* L = Pi.single 0 s
 have q:=congrArg det l
 --> q : (Lᵀ * A * L).det = det 1
 simp only [det_mul,det_transpose,det_one] at q
 --> q : L.det * det A * L.det = 1
 have n:L.det≠0 := by intro z;/-> z : L.det = 0  ⊢ False -/ simp [z] at q
 have r:√A.det=|L.det|⁻¹ := by
  rw [←abs_inv,←sqrt_sq_eq_abs];congr 1;field_simp;/-> ⊢ det A * L.det ^ 2 = 1 -/ linarith
 have iv:A⁻¹=L*Lᵀ := inv_eq_left_inv (by rw [mul_assoc];/-> ⊢ L * (Lᵀ * A) = 1 -/ exact mul_eq_one_comm.1 l)
 have b:bi A⁻¹ w w=s^2 := by
  trans ∑i,(w ᵥ* L) i^2
  --> ⊢ bi A⁻¹ w w = ∑ i, (w ᵥ* L) i ^ 2
  · simp [bi,iv,Matrix.mul_apply,vecMul,dotProduct,Fin.sum_univ_four];ring
  --> ⊢ ∑ i, (w ᵥ* L) i ^ 2 = s ^ 2
  · simp [hw,Fin.sum_univ_four]
 rw [b,sqrt_sq s0]
 --> ⊢ 0 ≤ s ^ 2 ∧ HI (fun x => f ‖lc w x‖ * ga A x) (Z A * (c * f s))
 let F (i:Fin 4) (y:Space) := (if i=0 then f ‖y‖ else 1)*exp (-‖y‖^2)
 have j:∫x:X,∏i,F i (x i)=c*(√π^3)^4 := by
  rw [integral_fintype_prod_volume_eq_prod F,Fin.prod_univ_four];simp [F,hi,g0];/-> ⊢ c * √π ^ 3 * √π ^ 3 * √π ^ 3 * √π ^ 3 = c * (√π ^ 3) ^ 4 -/ ring
 have k:HI _ _ := ⟨Integrable.of_integral_ne_zero (by rw [j];positivity),j⟩
 --> k : HI (fun x => ∏ i, F i (x i)) (c * (√π ^ 3) ^ 4)
 refine ⟨sq_nonneg _,(cv L n ((k.mul (f s)).eq (fun x=>?_) rfl)).eq (fun _=>rfl) ?_⟩
 --> x : X  ⊢ f s * ∏ i, F i (x i) = f ‖lc w ((act L) x)‖ * ga A ((act L) x)
 · rw [lca,gaa,l,hw];simp [F,ga,lc,Fin.sum_univ_four,Fin.prod_univ_four,norm_smul,abs_of_nonneg s0,hf,Real.exp_add,Matrix.one_apply];/-> ⊢ f s * (f ‖x 0‖ * rexp (-‖x 0‖ ^ 2) * rexp (-‖x 1‖ ^ 2) * rexp (-‖x 2‖ ^ 2) * rexp (-‖x 3‖ ^ 2)) = f s * f ‖x 0‖ * (rexp (-‖x 3‖ ^ 2) * (rexp (-‖x 2‖ ^ 2) * (rexp (-‖x 1‖ ^ 2) * rexp (-‖x 0‖ ^ 2)))) -/ ring
 --> ⊢ |L.det| ^ 3 * (f s * (c * (√π ^ 3) ^ 4)) = Z A * (c * f s)
 · rw [Z,r];/-> ⊢ |L.det| ^ 3 * (f s * (c * (√π ^ 3) ^ 4)) = (√π ^ 3) ^ 4 / |L.det|⁻¹ ^ 3 * (c * f s) -/ field_simp
lemma cou {A} (h:PD A) (w):HI (fun x=>‖lc w x‖⁻¹*ga A x) (Z A*(2/√π/√(bi A⁻¹ w w))) :=
 (key h w (·⁻¹) mul_inv (2/√π) (by positivity) (by
  --> ⊢ ∫ (y : Space), ‖y‖⁻¹ * rexp (-‖y‖ ^ 2) = 2 / √π * √π ^ 3
  rw [rad (·⁻¹) 1 (by intros;field_simp)];norm_num;field_simp;simp [pi_pos.le])).2
lemma mom {A} (h:PD A) (u w):HI (fun x=>inner ℝ (lc u x) (lc w x)*ga A x) (Z A*(3/2*bi A⁻¹ u w)) := by
 have k w := key h w (·^2) (by intros;ring) (3/2) (by norm_num) (by
  --> ⊢ ∫ (y : Space), ‖y‖ ^ 2 * rexp (-‖y‖ ^ 2) = 3 / 2 * √π ^ 3
  rw [rad (·^2) 4 (by intros;ring),show (((4:ℕ):ℝ)+1)/2=1/2+1+1 by norm_num,Gamma_add_one (by norm_num),Gamma_add_one (by norm_num),Gamma_one_half_eq,pow_succ,sq_sqrt pi_pos.le];/-> ⊢ 2 * π * ((1 / 2 + 1) * (1 / 2 * √π)) = 3 / 2 * (π * √π) -/ ring)
 --> k : ∀ (w : Fin 4 → ℝ), 0 ≤ bi A⁻¹ w w ∧ HI (fun x => ‖lc w x‖ ^ 2 * ga A x) (Z A * (3 / 2 * √(bi A⁻¹ w w) ^ 2))
 refine (((k (u+w)).2.add (((k u).2.add (k w).2).mul (-1))).mul (1/2)).eq (fun x=>?_) ?_
 --> x : X
 --> ⊢ 1 / 2 * (‖lc (u + w) x‖ ^ 2 * ga A x + -1 * (‖lc u x‖ ^ 2 * ga A x + ‖lc w x‖ ^ 2 * ga A x)) = inner ℝ (lc u x) (lc w x) * ga A x
 · rw [show lc (u+w) x=lc u x+lc w x by simp [lc,add_smul,Finset.sum_add_distrib],norm_add_sq_real];/-> ⊢ 1 / 2 * ((‖lc u x‖ ^ 2 + 2 * inner ℝ (lc u x) (lc w x) + ‖lc w x‖ ^ 2) * ga A x + …) = inner ℝ (lc u x) (lc w x) * ga A x -/ ring
 --> ⊢ 1 / 2 * (Z A * (3 / 2 * √(bi A⁻¹ (u + w) (u + w)) ^ 2) + -1 * (Z A * (3 / 2 * √(bi A⁻¹ u u) ^ 2) + Z A * (3 / 2 * √(bi A⁻¹ w w) ^ 2))) = Z A * (3 / 2 * bi A⁻¹ u w)
 · simp only [fun w=>sq_sqrt (k w).1]
   --> ⊢ 1 / 2 * (Z A * (3 / 2 * bi A⁻¹ (u + w) (u + w)) + -1 * (Z A * (3 / 2 * bi A⁻¹ u u) + Z A * (3 / 2 * bi A⁻¹ w w))) = Z A * (3 / 2 * bi A⁻¹ u w)
   have s (i j):A⁻¹ j i=A⁻¹ i j := h.1.1.inv.apply i j
   simp only [bi,Fin.sum_univ_four,Pi.add_apply,s 0 1,s 0 2,s 0 3,s 1 2,s 1 3,s 2 3];ring
def ww (i j k:Fin 4):ℝ := Numerics.de i k-Numerics.de j k
lemma lw (i j x):lc (ww i j) x=x i-x j := by simp [lc,ww,Numerics.de,Fin.val_inj,sub_smul]
@[fun_prop] lemma gs (A):ContDiff ℝ (⊤:ℕ∞) (ga A) :=
 (ContDiff.sum fun i _=>ContDiff.sum fun j _=>contDiff_const.mul ((contDiff_apply ℝ Space i).inner ℝ (contDiff_apply ℝ Space j))).neg.exp
def ee (i:Fin 4) (k:Fin 3):X := Pi.single i (EuclideanSpace.single k 1)
lemma ln {E} [NormedAddCommGroup E] [NormedSpace ℝ E] (x v:E):HasDerivAt (fun t:ℝ=>x+t•v) v 0 := by
 simpa using ((hasDerivAt_id (0:ℝ)).smul_const v).const_add x
lemma gd {A:Mx} (h:A.PosSemidef) (x i k):fderiv ℝ (ga A) x (ee i k)= -2*lc (A i) x k*ga A x := by
 have a:=((gs A).differentiable (by simp) x).hasFDerivAt.hasLineDerivAt (ee i k)
 --> a : HasLineDerivAt ℝ (ga A) ((fderiv ℝ (ga A) x) (ee i k)) x (ee i k)
 have b:=(HasDerivAt.fun_sum (u:=.univ) fun a _=>HasDerivAt.fun_sum (u:=.univ) fun b _=>((ln (x a) (ee i k a)).inner ℝ (ln (x b) (ee i k b))).const_mul (A a b)).fun_neg.exp
 --> b : HasDerivAt (fun x_1 => rexp (-∑ i_1, ∑ i_2, A i_1 i_2 * inner ℝ (x i_1 + x_1 • ee i k i_1) (x i_2 + x_1 • ee i k i_2))) (rexp (-∑ i_1, ∑ i_2, A i_1 i_2 * inner ℝ (x i_1 + 0 • ee i k i_1) (x i_2 + 0 • ee i k i_2)) * -∑ i_1, ∑ i_2, A i_1 i_2 * (inner ℝ (x i_1 + 0 • ee i k i_1) (ee i k i_2) + inner ℝ (ee i k i_1) (x i_2 + 0 • ee i k i_2))) 0
 rw [HasDerivAt.unique a b,mul_comm];simp only [zero_smul,add_zero,ga];congr 1
 --> ⊢ -∑ x_1, ∑ x_2, A x_1 x_2 * (inner ℝ (x x_1) (ee i k x_2) + inner ℝ (ee i k x_1) (x x_2)) = -2 * (lc (A i) x).ofLp k
 have s (j):A j i=A i j := h.1.apply i j
 have z (a b):inner ℝ (x a) (ee i k b)=if b=i then x a k else 0 := by by_cases q:b=i <;> simp [ee,q,EuclideanSpace.inner_single_right]
 have y (a b):=(real_inner_comm (x a) (ee i k b)).trans (z a b)
 --> y : ∀ (a b : Fin 4), inner ℝ (ee i k b) (x a) = if b = i then (x a).ofLp k else 0
 simp [z,y,mul_add,Finset.sum_add_distrib,lc,s];/-> ⊢ -∑ x_1, A i x_1 * (x x_1).ofLp k + -∑ x_1, A i x_1 * (x x_1).ofLp k = -(2 * ∑ x_1, A i x_1 * (x x_1).ofLp k) -/ ring
open Numerics
lemma pot (x):particles.potential x=∑i:Fin 4,∑j:Fin 4,(if j < i then ch i*ch j else 0)*‖x i-x j‖⁻¹ := by
 simp only [particles,moving,←Finset.filter_gt_eq_Iio,Finset.sum_filter,Fin.sum_univ_four]
 simp [nuclearRepulsion,ch,div_eq_mul_inv]
lemma kin (f x):kinetic particles.mass f x=∑i,∑k,fderiv ℝ f x (ee i k)^2/(2*ms i) := by
 simp [kinetic,particles,moving,Fin.sum_univ_four,ms,ee]
def HH (A B:Mx) := (∑i:Fin 4,2/ms i*(3/2*bi (A+B)⁻¹ (A i) (B i)))+∑i:Fin 4,∑j:Fin 4,(if j < i then ch i*ch j else 0)*(2/√π/√(bi (A+B)⁻¹ (ww i j) (ww i j)))
lemma gm (A B x):ga (A+B) x=ga A x*ga B x := by simp [ga,add_mul,Finset.sum_add_distrib,Real.exp_add,mul_comm]
lemma trial {ι:Type} [Fintype ι] (A:ι→Mx) (c:ι→ℝ) (p:∀a,(A a).PosSemidef) (h:∀a b,PD (A a+A b)) (f:X→ℝ) (e:f=fun x=>∑a,c a*ga (A a) x):
 HI (fun x=>f x^2) (∑a,∑b,c a*c b*Z (A a+A b)) ∧ Integrable (fun x=>particles.potential x*f x^2) ∧
 HI (fun x=>kinetic particles.mass f x+particles.potential x*f x^2) (∑a,∑b,c a*c b*(Z (A a+A b)*HH (A a) (A b))) := by
 have S {g:ι→ι→X→ℝ} {v:ι→ι→ℝ} (h:∀a b,HI (g a b) (v a b)) := HI.sum fun a=>HI.sum fun b=>(h a b).mul (c a*c b)
 --> S : ∀ {g : ι → ι → X → ℝ} {v : ι → ι → ℝ}, (∀ (a b : ι), HI (g a b) (v a b)) → HI (fun x => ∑ i, ∑ i_1, c i * c i_1 * g i i_1 x) (∑ i, ∑ i_1, c i * c i_1 * v i i_1)
 have q x:f x^2=∑a,∑b,c a*c b*ga (A a+A b) x := by
  simp only [e,sq,Finset.sum_mul_sum,gm];congr! 2;/-> x✝¹ : ι;  a✝¹ : x✝¹ ∈ Finset.univ;  x✝ : ι;  a✝ : x✝ ∈ Finset.univ  ⊢ c x✝¹ * ga (A x✝¹) x * (c x✝ * ga (A x✝) x) = c x✝¹ * c x✝ * (ga (A x✝¹) x * ga (A x✝) x) -/ ring
 have V:=(S fun a b=>HI.sum fun i:Fin 4=>HI.sum fun j:Fin 4=>(cou (h a b) (ww i j)).mul (if j < i then ch i*ch j else 0)).eq (g:=fun x=>particles.potential x*f x^2) (fun x=>by
  --> x : X
  --> ⊢ ∑ i, ∑ i_1, c i * c i_1 * ∑ i_2, ∑ i_3, (if i_3 < i_2 then ch ↑i_2 * ch ↑i_3 else 0) * (‖lc (ww i_2 i_3) x‖⁻¹ * ga (A i + A i_1) x) = particles.potential x * f x ^ 2
  simp only [q,Finset.mul_sum _ _ (particles.potential x)];congr! 2;simp only [pot,lw,Fin.sum_univ_four];ring) rfl
 --> V : HI (fun x => particles.potential x * f x ^ 2) (∑ i, ∑ i_1, c i * c i_1 * ∑ i_2, ∑ i_3, (if i_3 < i_2 then ch ↑i_2 * ch ↑i_3 else 0) * (Z (A i + A i_1) * (2 / √π / √(bi (A i + A i_1)⁻¹ (ww i_2 i_3) (ww i_2 i_3)))))
 have d x i k:fderiv ℝ f x (ee i k)=∑a,c a*(-2*lc (A a i) x k*ga (A a) x) := by
  rw [e,(HasFDerivAt.fun_sum fun a _=>((gs (A a)).differentiable (by simp) x).hasFDerivAt.const_mul (c a)).fderiv];/-> ⊢ (∑ i, c i • fderiv ℝ (ga (A i)) x) (ee i k) = ∑ a, c a * (-2 * (lc (A a i) x).ofLp k * ga (A a) x) -/ simp [gd (p _)]
 refine ⟨(S fun a b=>(key (h a b) 0 (fun _=>1) (by simp) 1 one_pos (by simp [g0])).2).eq (by simp [q]) (by simp),V.1,
  ((S fun a b=>HI.sum fun i:Fin 4=>(mom (h a b) (A a i) (A b i)).mul (2/ms i)).add V).eq (fun x=>?_) ?_⟩
 --> x : X
 --> ⊢ ∑ i, ∑ i_1, c i * c i_1 * ∑ i_2, 2 / ms ↑i_2 * (inner ℝ (lc (A i i_2) x) (lc (A i_1 i_2) x) * ga (A i + A i_1) x) + particles.potential x * f x ^ 2 = …
 · congr 1
   --> ⊢ … = kinetic particles.mass f x
   simp only [kin,d,Fin.sum_univ_four,Fin.sum_univ_three,sq,Finset.sum_mul_sum,Finset.sum_div]
   simp only [←Finset.sum_add_distrib];congr! 2
   --> x✝¹ : ι;  a✝¹ : x✝¹ ∈ Finset.univ;  x✝ : ι;  a✝ : x✝ ∈ Finset.univ  ⊢ (long)
   simp [gm,PiLp.inner_apply,Fin.sum_univ_three];ring
 --> ⊢ ∑ i, ∑ i_1, c i * c i_1 * ∑ i_2, 2 / ms ↑i_2 * (Z (A i + A i_1) * (3 / 2 * bi (A i + A i_1)⁻¹ (A i i_2) (A i_1 i_2))) + ∑ i, ∑ i_1, c i * c i_1 * ∑ i_2, ∑ i_3, (if i_3 < i_2 then ch ↑i_2 * ch ↑i_3 else 0) * (Z (A i + A i_1) * (2 / √π / √(bi (A i + A i_1)⁻¹ (ww i_2 i_3) (ww i_2 i_3)))) = ∑ a, …
 · simp only [HH,Fin.sum_univ_four];simp only [←Finset.sum_add_distrib];congr! 2;/-> x✝¹ : ι;  a✝¹ : x✝¹ ∈ Finset.univ;  x✝ : ι;  a✝ : x✝ ∈ Finset.univ  ⊢ (long) -/ ring
lemma locr (i j:Fin 4):LocallyIntegrable fun x:X=>‖x i-x j‖⁻¹ := by
 have n x:ga 1 x≠0 := exp_ne_zero _
 simpa [lw,n] using (cou (A:=1) ⟨.one,by simp⟩ (ww i j)).1.locallyIntegrable.mul_continuous ((gs 1).continuous.inv₀ n)
lemma cut (f:X→ℝ) (s:ContDiff ℝ (⊤:ℕ∞) f) (al:particles.Allowed f) {N E U:ℝ} (hn:HI (fun x=>f x^2) N) (hv:Integrable fun x=>particles.potential x*f x^2)
 (he:HI (fun x=>kinetic particles.mass f x+particles.potential x*f x^2) E) (n:0<N) (u:E/N<U):∃g,particles.IsState g ∧ particles.energy g<U := by
 let b:ContDiffBump (0:Space) := ⟨1,2,one_pos,one_lt_two⟩
 let c (x:X):ℝ := ∏i,b (x i)
 have cs:ContDiff ℝ (⊤:ℕ∞) c := contDiff_prod fun i _=>b.contDiff.comp (contDiff_apply ℝ Space i)
 have cc:HasCompactSupport c := .intro (isCompact_univ_pi fun _=>b.hasCompactSupport) fun x h=>by
  --> x : X;  h : x ∉ Set.univ.pi fun x => tsupport ↑b  ⊢ c x = 0
  obtain ⟨i,h⟩:=not_forall.1 (mt Set.mem_univ_pi.2 h)
  --> i : Fin 4;  h : x i ∉ tsupport ↑b
  exact Finset.prod_eq_zero (Finset.mem_univ i) (image_eq_zero_of_notMem_tsupport h)
 have c0:c 0=1 := by simp [c,b.one_of_mem_closedBall (x:=0) (by simp [b])]
 have c1 x:c x^2≤1 := pow_le_one₀ (Finset.prod_nonneg fun _ _=>b.nonneg) (Finset.prod_le_one (fun _ _=>b.nonneg) fun _ _=>b.le_one)
 have cp (x:X) (i j):c (x∘Equiv.swap i j)=c x := Equiv.prod_comp (Equiv.swap i j) fun i=>b (x i)
 clear_value c
 have c2:=cs.continuous_fderiv (by simp)
 --> c2 : Continuous (fderiv ℝ c)
 have f2:=s.continuous_fderiv (by simp)
 --> f2 : Continuous (fderiv ℝ f)
 have c3:=cs.continuous
 --> c3 : Continuous c
 have f3:=s.continuous
 --> f3 : Continuous f
 obtain ⟨C,hC⟩:=(cc.fderiv ℝ).exists_bound_of_continuous c2
 --> C : ℝ;  hC : ∀ (x : X), ‖fderiv ℝ c x‖ ≤ C
 let g (t:ℝ) (x:X) := c (t•x)*f x
 have sg t:ContDiff ℝ (⊤:ℕ∞) (g t) := by unfold g;/-> ⊢ ContDiff ℝ ↑⊤ fun x => c (t • x) * f x -/ fun_prop
 have d t x v:fderiv ℝ (g t) x v=c (t•x)*fderiv ℝ f x v+f x*(t*fderiv ℝ c (t•x) v) := by
  have k:HasFDerivAt (g t) _ x := ((cs.differentiable (by simp) (t•x)).hasFDerivAt.comp x ((hasFDerivAt_id x).const_smul t)).mul (s.differentiable (by simp) x).hasFDerivAt
  --> k : HasFDerivAt (g t) ((c ∘ HSMul.hSMul t) x • fderiv ℝ f x + f x • fderiv ℝ c (t • x) ∘SL (t • ContinuousLinearMap.id ℝ X)) x
  simp [k.fderiv]
 have L (w:X→ℝ) (h:Integrable fun x=>w x*f x^2):(∀t,Integrable fun x=>w x*g t x^2) ∧ ContinuousAt (fun t=>∫x,w x*g t x^2) 0 := by
  have e t x:w x*g t x^2=c (t•x)^2*(w x*f x^2) := by unfold g;/-> ⊢ w x * (c (t • x) * f x) ^ 2 = c (t • x) ^ 2 * (w x * f x ^ 2) -/ ring
  simp only [e]
  --> ⊢ (∀ (t : ℝ), Integrable (fun x => c (t • x) ^ 2 * (w x * f x ^ 2)) volume) ∧ ContinuousAt (fun t => ∫ (x : X), c (t • x) ^ 2 * (w x * f x ^ 2)) 0
  have m (t:ℝ):=(by fun_prop:Continuous fun x:X=>c (t•x)^2).aestronglyMeasurable.mul h.1
  --> m : ∀ (t : ℝ), AEStronglyMeasurable ((fun x => c (t • x) ^ 2) * fun x => w x * f x ^ 2) volume
  have k (t:ℝ) x:‖c (t•x)^2*(w x*f x^2)‖≤‖w x*f x^2‖ := by
   rw [norm_mul];/-> ⊢ ‖c (t • x) ^ 2‖ * ‖w x * f x ^ 2‖ ≤ ‖w x * f x ^ 2‖ -/ exact mul_le_of_le_one_left (norm_nonneg _) (by simpa using c1 _)
  exact ⟨fun t=>h.mono (m t) (.of_forall (k t)),(continuous_of_dominated m (fun t=>.of_forall (k t)) h.norm (.of_forall fun x=>by dsimp;fun_prop)).continuousAt⟩
 have ik:Integrable (kinetic particles.mass f) := (he.1.sub hv).congr (.of_forall (by simp))
 have mp i:0<2*ms i := by unfold ms;/-> ⊢ 0 < 2 * if i = 3 then 36434 else 966.1 -/ split_ifs <;> norm_num
 have kc t:Continuous (kinetic particles.mass (g t)) := by rw [funext (kin _)];simp only [d];/-> ⊢ Continuous fun x => ∑ x_1, ∑ x_2, (c (t • x) * (fderiv ℝ f x) (ee x_1 x_2) + f x * (t * (fderiv ℝ c (t • x)) (ee x_1 x_2))) ^ 2 / (2 * ms ↑x_1) -/ fun_prop
 let B x := 2*kinetic particles.mass f x+f x^2*∑i,∑k,2*(C*‖ee i k‖)^2/(2*ms i)
 have ib:Integrable B := (ik.const_mul 2).add (hn.1.mul_const _)
 have kb:∀ᶠt in 𝓝 (0:ℝ),∀ᵐx,‖kinetic particles.mass (g t) x‖≤B x := by
  filter_upwards [Icc_mem_nhds (neg_one_lt_zero (R:=ℝ)) one_pos] with t ht
  --> t : ℝ;  ht : t ∈ Set.Icc (-1) 1
  refine .of_forall fun x=>?_
  --> x : Fin 4 → Space
  simp only [B,kin,Finset.mul_sum,←Finset.sum_add_distrib,d]
  --> ⊢ ‖∑ x_1, ∑ x_2, (c (t • x) * (fderiv ℝ f x) (ee x_1 x_2) + f x * (t * (fderiv ℝ c (t • x)) (ee x_1 x_2))) ^ 2 / (2 * ms ↑x_1)‖ ≤ ∑ x_1, ∑ x_2, (2 * ((fderiv ℝ f x) (ee x_1 x_2) ^ 2 / (2 * ms ↑x_1)) + f x ^ 2 * (2 * (C * ‖ee x_1 x_2‖) ^ 2 / (2 * ms ↑x_1)))
  refine norm_sum_le_of_le _ fun i _=>norm_sum_le_of_le _ fun k _=>?_
  --> i : Fin 4;  x✝¹ : i ∈ Finset.univ;  k : Fin 3;  x✝ : k ∈ Finset.univ
  --> ⊢ ‖(c (t • x) * (fderiv ℝ f x) (ee i k) + f x * (t * (fderiv ℝ c (t • x)) (ee i k))) ^ 2 / (2 * ms ↑i)‖ ≤ 2 * ((fderiv ℝ f x) (ee i k) ^ 2 / (2 * ms ↑i)) + f x ^ 2 * (2 * (C * ‖ee i k‖) ^ 2 / (2 * ms ↑i))
  have:=mp i
  --> this : 0 < 2 * ms ↑i
  rw [norm_of_nonneg (by positivity),←mul_div_assoc,←mul_div_assoc,←add_div]
  --> ⊢ … ≤ (2 * (fderiv ℝ f x) (ee i k) ^ 2 + f x ^ 2 * (2 * (C * ‖ee i k‖) ^ 2)) / (2 * ms ↑i)
  gcongr 1
  --> ⊢ … ≤ 2 * (fderiv ℝ f x) (ee i k) ^ 2 + f x ^ 2 * (2 * (C * ‖ee i k‖) ^ 2)
  have a:|t*fderiv ℝ c (t•x) (ee i k)|≤C*‖ee i k‖ := by
   rw [abs_mul];/-> ⊢ |t| * |(fderiv ℝ c (t • x)) (ee i k)| ≤ C * ‖ee i k‖ -/ exact (mul_le_of_le_one_left (abs_nonneg _) (abs_le.2 ht)).trans ((fderiv ℝ c (t•x)).le_of_opNorm_le (hC _) _)
  linarith [mul_le_mul_of_nonneg_left (sq_le_sq' (abs_le.1 a).1 (abs_le.1 a).2) (sq_nonneg (f x)),mul_le_mul_of_nonneg_left (c1 (t•x)) (sq_nonneg (fderiv ℝ f x (ee i k))),sq_nonneg (c (t•x)*fderiv ℝ f x (ee i k)-f x*(t*fderiv ℝ c (t•x) (ee i k)))]
 have K:=continuousAt_of_dominated (.of_forall fun t=>(kc t).aestronglyMeasurable) kb ib (.of_forall fun x=>by simp only [kin,d];apply Continuous.continuousAt;/-> x : Fin 4 → Space  ⊢ Continuous fun x_1 => ∑ x_2, ∑ x_3, (c (x_1 • x) * (fderiv ℝ f x) (ee x_2 x_3) + f x * (x_1 * (fderiv ℝ c (x_1 • x)) (ee x_2 x_3))) ^ 2 / (2 * ms ↑x_2) -/ fun_prop)
 --> K : ContinuousAt (fun x => ∫ (a : Fin 4 → Space), kinetic particles.mass (g x) a ∂volume) 0
 have z:g 0=f := by simp [g,c0]
 have tn:=(L (fun _=>1) (by simpa using hn.1)).2.tendsto
 --> tn : Tendsto (fun t => ∫ (x : X), 1 * g t x ^ 2) (𝓝 0) (𝓝 (∫ (x : X), 1 * g 0 x ^ 2))
 simp only [one_mul,z,hn.2] at tn
 --> tn : Tendsto (fun t => ∫ (x : X), g t x ^ 2) (𝓝 0) (𝓝 N)
 have te:=K.tendsto.add (L _ hv).2.tendsto
 --> te : Tendsto (fun x => ∫ (a : Fin 4 → Space), kinetic particles.mass (g x) a ∂volume + ∫ (x_1 : X), particles.potential x_1 * g x x_1 ^ 2) (𝓝 0) (𝓝 (∫ (a : Fin 4 → Space), kinetic particles.mass (g 0) a ∂volume + ∫ (x : X), particles.potential x * g 0 x ^ 2))
 simp only [z,←integral_add ik hv,he.2] at te
 --> te : Tendsto … (𝓝 0) (𝓝 E)
 obtain ⟨t,⟨h1,h2,h3⟩,t0⟩:=(((kb.and ((tn.eventually_const_lt n).and ((te.div tn n.ne').eventually_lt_const u))).filter_mono (nhdsWithin_le_nhds (s:={0}ᶜ))).and self_mem_nhdsWithin).exists
 --> t : ℝ;  t0 : t ∉ {0};  h1 : ∀ᵐ (x : Fin 4 → Space), ‖kinetic particles.mass (g t) x‖ ≤ B x
 --> h2 : 0 < ∫ (x : X), g t x ^ 2
 --> h3 : ((fun x => ∫ (a : Fin 4 → Space), kinetic particles.mass (g x) a ∂volume + ∫ (x_1 : X), particles.potential x_1 * g x x_1 ^ 2) / fun t => ∫ (x : X), g t x ^ 2) t < U
 obtain ⟨r,hr⟩:∃r:ℝ,r^2=(∫x,g t x^2)⁻¹ := ⟨_,sq_sqrt (by positivity)⟩
 refine ⟨fun x=>r*g t x,⟨contDiff_const.mul (sg t),((cc.comp_smul t0).mul_right (f':=f)).mul_left (f:=fun _=>r),?_,?_⟩,?_⟩
 --> ⊢ particles.Allowed fun x => r * g t x
 · intro i j a b x;simp only [g];rw [al i j a b x,show c (t•x∘Equiv.swap i j)=c (t•x) from cp (t•x) i j];/-> i j : Fin 4;  a : i ≠ j;  b : ![0, 0, 0, 1] i = ![0, 0, 0, 1] j;  x : Fin 4 → Space  ⊢ r * (c (t • x) * if ![0, 0, 0, 1] i ∈ [0] then f x else -f x) = if ![0, 0, 0, 1] i ∈ [0] then r * (c (t • x) * f x) else -(r * (c (t • x) * f x)) -/ split_ifs <;> ring
 --> ⊢ ∫ (x : Fin 4 → Space), (fun x => r * g t x) x ^ 2 = 1
 · simp only [mul_pow r,integral_const_mul,hr,inv_mul_cancel₀ h2.ne']
 --> ⊢ (particles.energy fun x => r * g t x) < U
 · refine lt_of_eq_of_lt ?_ h3
   --> ⊢ … = ((fun x => ∫ (a : Fin 4 → Space), kinetic particles.mass (g x) a ∂volume + ∫ (x_1 : X), particles.potential x_1 * g x x_1 ^ 2) / fun t => ∫ (x : X), g t x ^ 2) t
   rw [Pi.div_apply,←integral_add (ib.mono' (kc t).aestronglyMeasurable h1) ((L _ hv).1 t),div_eq_inv_mul,←hr,←integral_const_mul]
   --> ⊢ … = ∫ (a : Fin 4 → Space), r ^ 2 * (kinetic particles.mass (g t) a + particles.potential a * g t a ^ 2)
   unfold Particles.energy;congr 1;funext x
   --> x : Fin 4 → Space
   --> ⊢ kinetic particles.mass (fun x => r * g t x) x + particles.potential x * (fun x => r * g t x) x ^ 2 = r ^ 2 * (kinetic particles.mass (g t) x + particles.potential x * g t x ^ 2)
   simp [kin,fderiv_const_mul ((sg t).differentiable (by simp) x),Fin.sum_univ_four,Fin.sum_univ_three];ring
def AA (a:Fin 70×Fin 6):Mx := of fun i j=>mat a.1 a.2 i j
lemma upper (F:Facts):∃g,particles.IsState g ∧ particles.energy g< -124228.9101 := by
 have ad (a b) (i j:Fin 4):(AA a+AA b).adjugate i j=cof a.1 a.2 b.1 b.2 i j := by
  rw [show AA a+AA b=of fun i j:Fin 4=>cc a.1 a.2 b.1 b.2 i j from rfl,adjugate_fin_succ_eq_det_submatrix,det_fin_three]
  fin_cases i <;> fin_cases j <;> simp [cof,Fin.succAbove] <;> ring
 have D a b:(AA a+AA b).det=dt a.1 a.2 b.1 b.2 := by
  rw [det_eq_sum_mul_adjugate_row _ 0];simp only [ad,dt,Finset.sum_range];/-> ⊢ ∑ x, (AA a + AA b) 0 x * cof ↑a.1 ↑a.2 ↑b.1 ↑b.2 ↑x ↑0 = ∑ i, cc (↑a.1) (↑a.2) (↑b.1) (↑b.2) 0 ↑i * cof (↑a.1) (↑a.2) (↑b.1) (↑b.2) (↑i) 0 -/ rfl
 have I (a b) (i j:Fin 4):(AA a+AA b)⁻¹ i j=iv a.1 a.2 b.1 b.2 i j := by simp [Matrix.inv_def,ad,D,iv,div_eq_inv_mul]
 have p a:(AA a).PosSemidef := .of_dotProduct_mulVec_nonneg (by ext i j;simp [AA,mat,add_comm]) fun x=>by
  --> a : Fin 70 × Fin 6;  x : Fin 4 → ℝ  ⊢ 0 ≤ star x ⬝ᵥ AA a *ᵥ x
  simpa [Finset.sum_range,dotProduct,mulVec,AA,Finset.mul_sum,mul_assoc] using F.1 a.1 a.1.2 a.2 a.2.2 fun i=>x (Fin.ofNat 4 i)
 obtain ⟨a,b,c⟩:=trial AA (fun a=>co a.1) p (fun a b=>⟨(p a).add (p b),by rw [D];exact F.2.1 _ a.1.2 _ a.2.2 _ b.1.2 _ b.2.2⟩) _ rfl
 --> a : HI (fun x => (∑ a, co ↑a.1 * ga (AA a) x) ^ 2) (∑ a, ∑ b, co ↑a.1 * co ↑b.1 * Z (AA a + AA b))
 --> b : Integrable (fun x => particles.potential x * (∑ a, co ↑a.1 * ga (AA a) x) ^ 2) volume
 --> c : HI (fun x => kinetic particles.mass (fun x => ∑ a, co ↑a.1 * ga (AA a) x) x + particles.potential x * (∑ a, co ↑a.1 * ga (AA a) x) ^ 2) (∑ a, ∑ b, co ↑a.1 * co ↑b.1 * (Z (AA a + AA b) * HH (AA a) (AA b)))
 have H a b:HH (AA a) (AA b)=hh a.1 a.2 b.1 b.2 := by
  simp only [HH,hh,bi,I,Finset.sum_range,ww,ite_mul,zero_mul];rfl
 refine cut _ (by fun_prop) ?_ (a.eq (fun _=>rfl) ?_) b (c.eq (fun _=>rfl) ?_) F.2.2.1 F.2.2.2.1
 --> ⊢ particles.Allowed fun x => ∑ a, co ↑a.1 * ga (AA a) x
 · intro i j n l x
   --> i j : Fin 4;  n : i ≠ j;  l : ![0, 0, 0, 1] i = ![0, 0, 0, 1] j;  x : Fin 4 → Space
   --> ⊢ (fun x => ∑ a, co ↑a.1 * ga (AA a) x) (x ∘ ⇑(Equiv.swap i j)) = if ![0, 0, 0, 1] i ∈ [0] then (fun x => ∑ a, co ↑a.1 * ga (AA a) x) x else -(fun x => ∑ a, co ↑a.1 * ga (AA a) x) x
   have k:∀i j:Fin 4,i≠j→![0,0,0,1] i=![0,0,0,1] j→![0,0,0,1] i∈[0] ∧ ∀p:Fin 6,∃q:Fin 6,∀k:Fin 4,pm p k=pm q (Equiv.swap i j k) := by decide +kernel
   have inj:∀p q:Fin 6,(∀k:Fin 4,pm p k=pm q k)→p=q := by decide +kernel
   obtain ⟨k1,k2⟩:=k i j n l
   --> k1 : ![0, 0, 0, 1] i ∈ [0]
   --> k2 : ∀ (p : Fin 6), ∃ q, ∀ (k : Fin 4), pm ↑p ↑k = pm ↑q ↑((Equiv.swap i j) k)
   choose q hq using k2
   --> q : Fin 6 → Fin 6;  hq : ∀ (p : Fin 6) (k : Fin 4), pm ↑p ↑k = pm ↑(q p) ↑((Equiv.swap i j) k)
   rw [if_pos k1];simp only [Fintype.sum_prod_type]
   --> ⊢ ∑ x_1, ∑ x_2, co ↑x_1 * ga (AA (x_1, x_2)) (x ∘ ⇑(Equiv.swap i j)) = ∑ x_1, ∑ x_2, co ↑x_1 * ga (AA (x_1, x_2)) x
   refine Finset.sum_congr rfl fun a _=>Fintype.sum_bijective q (Finite.injective_iff_bijective.1 fun p r h=>inj _ _ fun k=>by rw [hq p,hq r,h]) _ _ fun p=>?_
   --> a : Fin 70;  x✝ : a ∈ Finset.univ;  p : Fin 6
   --> ⊢ co ↑a * ga (AA (a, p)) (x ∘ ⇑(Equiv.swap i j)) = co ↑a * ga (AA (a, q p)) x
   unfold ga;congr 3
   --> ⊢ ∑ i_1, ∑ j_1, AA (a, p) i_1 j_1 * inner ℝ ((x ∘ ⇑(Equiv.swap i j)) i_1) ((x ∘ ⇑(Equiv.swap i j)) j_1) = ∑ i, ∑ j, AA (a, q p) i j * inner ℝ (x i) (x j)
   refine Fintype.sum_equiv (Equiv.swap i j) _ _ fun k=>Fintype.sum_equiv (Equiv.swap i j) _ _ fun l=>?_
   --> k l : Fin 4
   --> ⊢ AA (a, p) k l * inner ℝ ((x ∘ ⇑(Equiv.swap i j)) k) ((x ∘ ⇑(Equiv.swap i j)) l) = AA (a, q p) ((Equiv.swap i j) k) ((Equiv.swap i j) l) * inner ℝ (x ((Equiv.swap i j) k)) (x ((Equiv.swap i j) l))
   simp only [AA,of_apply,mat,hq p,Function.comp]
 --> ⊢ ∑ a, ∑ b, co ↑a.1 * co ↑b.1 * Z (AA a + AA b) = nn
 · simp only [nn,zz,Z,D,Finset.sum_range,Fintype.sum_prod_type]
 --> ⊢ ∑ a, ∑ b, co ↑a.1 * co ↑b.1 * (Z (AA a + AA b) * HH (AA a) (AA b)) = en
 · simp only [en,zz,Z,D,H,Finset.sum_range,Fintype.sum_prod_type]

def G (v:X) (f d:X→ℝ) := Measurable f ∧ ∃C W:X→ℝ,Continuous C ∧ LocallyIntegrable W ∧ ∀ᵐx,HasDerivAt (fun t:ℝ=>f (x+t•v)) (d x) 0 ∧ ∀t:ℝ,|t|≤1→|f (x+t•v)|≤C x ∧ |f (x+t•v)-f x|≤W x*|t|
lemma G.eq {v f d g e} (h:G v f d) (a:∀x,f x=g x) (b:∀x,d x=e x):G v g e := by rwa [←funext a,←funext b]
lemma G.c (v) (c:ℝ):G v (fun _=>c) (fun _=>0) := ⟨measurable_const,fun _=>|c|,fun _=>0,continuous_const,locallyIntegrable_const _,.of_forall fun x=>⟨hasDerivAt_const _ _,by simp⟩⟩
lemma G.add {v f d g e}:G v f d→G v g e→G v (fun x=>f x+g x) (fun x=>d x+e x) := by
 rintro ⟨m,C,W,c,w,h⟩ ⟨n,D,V,c',w',k⟩
 --> m : Measurable f;  C W : X → ℝ;  c : Continuous C;  w : LocallyIntegrable W volume
 --> h : ∀ᵐ (x : X), HasDerivAt (fun t => f (x + t • v)) (d x) 0 ∧ ∀ (t : ℝ), |t| ≤ 1 → |f (x + t • v)| ≤ C x ∧ |f (x + t • v) - f x| ≤ W x * |t|
 --> n : Measurable g;  D V : X → ℝ;  c' : Continuous D;  w' : LocallyIntegrable V volume
 --> k : ∀ᵐ (x : X), HasDerivAt (fun t => g (x + t • v)) (e x) 0 ∧ ∀ (t : ℝ), |t| ≤ 1 → |g (x + t • v)| ≤ D x ∧ |g (x + t • v) - g x| ≤ V x * |t|
 refine ⟨m.add n,_,_,c.add c',w.add w',?_⟩
 --> ⊢ ∀ᵐ (x : X), HasDerivAt (fun t => (fun x => f x + g x) (x + t • v)) ((fun x => d x + e x) x) 0 ∧ ∀ (t : ℝ), |t| ≤ 1 → |(fun x => f x + g x) (x + t • v)| ≤ (C + D) x ∧ |(fun x => f x + g x) (x + t • v) - (fun x => f x + g x) x| ≤ (W + V) x * |t|
 filter_upwards [h,k] with x h k
 --> x : X
 --> h : HasDerivAt (fun t => f (x + t • v)) (d x) 0 ∧ ∀ (t : ℝ), |t| ≤ 1 → |f (x + t • v)| ≤ C x ∧ |f (x + t • v) - f x| ≤ W x * |t|
 --> k : HasDerivAt (fun t => g (x + t • v)) (e x) 0 ∧ ∀ (t : ℝ), |t| ≤ 1 → |g (x + t • v)| ≤ D x ∧ |g (x + t • v) - g x| ≤ V x * |t|
 --> ⊢ HasDerivAt (fun t => f (x + t • v) + g (x + t • v)) (d x + e x) 0 ∧ ∀ (t : ℝ), |t| ≤ 1 → |f (x + t • v) + g (x + t • v)| ≤ (C + D) x ∧ |f (x + t • v) + g (x + t • v) - (f x + g x)| ≤ (W + V) x * |t|
 refine ⟨h.1.add k.1,fun t u=>?_⟩
 --> t : ℝ;  u : |t| ≤ 1
 have a:=h.2 t u;have b:=k.2 t u
 --> a : |f (x + t • v)| ≤ C x ∧ |f (x + t • v) - f x| ≤ W x * |t|
 --> b : |g (x + t • v)| ≤ D x ∧ |g (x + t • v) - g x| ≤ V x * |t|
 simp only [abs_le,Pi.add_apply] at a b ⊢
 --> a : (-C x ≤ f (x + t • v) ∧ f (x + t • v) ≤ C x) ∧ -(W x * |t|) ≤ f (x + t • v) - f x ∧ f (x + t • v) - f x ≤ W x * |t|
 --> b : (-D x ≤ g (x + t • v) ∧ g (x + t • v) ≤ D x) ∧ -(V x * |t|) ≤ g (x + t • v) - g x ∧ g (x + t • v) - g x ≤ V x * |t|
 --> ⊢ (-(C x + D x) ≤ f (x + t • v) + g (x + t • v) ∧ f (x + t • v) + g (x + t • v) ≤ C x + D x) ∧ -((W x + V x) * |t|) ≤ … ∧ f (x + t • v) + g (x + t • v) - (f x + g x) ≤ (W x + V x) * |t|
 refine ⟨⟨?_,?_⟩,?_,?_⟩ <;> linarith [a.1.1,a.1.2,a.2.1,a.2.2,b.1.1,b.1.2,b.2.1,b.2.2]
lemma am {a b c d:ℝ} (h:|a|≤c) (k:|b|≤d):|a*b|≤c*d := norm_mul_le_of_le (a₁:=a) h k
lemma G.mul {v f d g e}:G v f d→G v g e→G v (fun x=>f x*g x) (fun x=>d x*g x+f x*e x) := by
 rintro ⟨m,C,W,c,w,h⟩ ⟨n,D,V,c',w',k⟩
 --> m : Measurable f;  C W : X → ℝ;  c : Continuous C;  w : LocallyIntegrable W volume
 --> h : ∀ᵐ (x : X), HasDerivAt (fun t => f (x + t • v)) (d x) 0 ∧ ∀ (t : ℝ), |t| ≤ 1 → |f (x + t • v)| ≤ C x ∧ |f (x + t • v) - f x| ≤ W x * |t|
 --> n : Measurable g;  D V : X → ℝ;  c' : Continuous D;  w' : LocallyIntegrable V volume
 --> k : ∀ᵐ (x : X), HasDerivAt (fun t => g (x + t • v)) (e x) 0 ∧ ∀ (t : ℝ), |t| ≤ 1 → |g (x + t • v)| ≤ D x ∧ |g (x + t • v) - g x| ≤ V x * |t|
 refine ⟨m.mul n,_,_,c.mul c',(w.mul_continuous c').add (w'.mul_continuous c),?_⟩
 --> ⊢ ∀ᵐ (x : X), HasDerivAt (fun t => (fun x => f x * g x) (x + t • v)) ((fun x => d x * g x + f x * e x) x) 0 ∧ ∀ (t : ℝ), |t| ≤ 1 → |(fun x => f x * g x) (x + t • v)| ≤ (C * D) x ∧ |(fun x => f x * g x) (x + t • v) - (fun x => f x * g x) x| ≤ ((fun x => W x * D x) + fun x => V x * C x) x * |t|
 filter_upwards [h,k] with x h k
 --> x : X
 --> h : HasDerivAt (fun t => f (x + t • v)) (d x) 0 ∧ ∀ (t : ℝ), |t| ≤ 1 → |f (x + t • v)| ≤ C x ∧ |f (x + t • v) - f x| ≤ W x * |t|
 --> k : HasDerivAt (fun t => g (x + t • v)) (e x) 0 ∧ ∀ (t : ℝ), |t| ≤ 1 → |g (x + t • v)| ≤ D x ∧ |g (x + t • v) - g x| ≤ V x * |t|
 --> ⊢ HasDerivAt (fun t => f (x + t • v) * g (x + t • v)) (d x * g x + f x * e x) 0 ∧ ∀ (t : ℝ), |t| ≤ 1 → |f (x + t • v) * g (x + t • v)| ≤ (C * D) x ∧ |f (x + t • v) * g (x + t • v) - f x * g x| ≤ …
 refine ⟨by simpa using h.1.fun_mul k.1,fun t u=>⟨am (h.2 t u).1 (k.2 t u).1,?_⟩⟩
 --> t : ℝ;  u : |t| ≤ 1
 --> ⊢ |f (x + t • v) * g (x + t • v) - f x * g x| ≤ ((fun x => W x * D x) + fun x => V x * C x) x * |t|
 have z:|f x|≤C x := by simpa using (h.2 0 (by simp)).1
 rw [show f (x+t•v)*g (x+t•v)-f x*g x=(f (x+t•v)-f x)*g (x+t•v)+(g (x+t•v)-g x)*f x by ring,Pi.add_apply]
 --> ⊢ |(f (x + t • v) - f x) * g (x + t • v) + (g (x + t • v) - g x) * f x| ≤ (W x * D x + V x * C x) * |t|
 exact (abs_add_le _ _).trans (by linarith [am (h.2 t u).2 (k.2 t u).1,am (k.2 t u).2 z])
lemma G.lip {v} {f d:X→ℝ} (c:Continuous f) (K:ℝ) (l:∀x (t:ℝ),|f (x+t•v)-f x|≤K*|t|) (h:∀ᵐx,HasDerivAt (fun t:ℝ=>f (x+t•v)) (d x) 0):G v f d := by
 refine ⟨c.measurable,fun x=>|f x|+|K|,fun _=>K,by fun_prop,locallyIntegrable_const _,h.mono fun x h=>⟨h,fun t u=>⟨?_,l x t⟩⟩⟩
 --> x : X;  h : HasDerivAt (fun t => f (x + t • v)) (d x) 0;  t : ℝ;  u : |t| ≤ 1
 --> ⊢ |f (x + t • v)| ≤ (fun x => |f x| + |K|) x
 nlinarith [l x t,abs_sub_abs_le_abs_sub (f (x+t•v)) (f x),le_abs_self K,abs_nonneg K,abs_nonneg t]
lemma G.st {f} (h:particles.IsState f) (v):G v f (fun x=>fderiv ℝ f x v) := by
 obtain ⟨K,k⟩:=h.1.lipschitzWith_of_hasCompactSupport h.2.1 (by simp)
 --> K : NNReal;  k : LipschitzWith K f
 refine .lip h.1.continuous (K*‖v‖) (fun x t=>?_) (.of_forall fun x=>(h.1.differentiable (by simp) x).hasFDerivAt.hasLineDerivAt v)
 --> x : X;  t : ℝ  ⊢ |f (x + t • v) - f x| ≤ ↑K * ‖v‖ * |t|
 have:=k.norm_sub_le (x+t•v) x
 --> this : ‖f (x + t • v) - f x‖ ≤ ↑K * ‖x + t • v - x‖
 simp [norm_smul] at this;/-> this : |f (x + t • v) - f x| ≤ ↑K * (|t| * ‖v‖) -/ linarith
lemma G.zero {v f d} (h:G v f d) (s:HasCompactSupport f):HI d 0 := by
 obtain ⟨m,C,W,c,w,h⟩:=h
 --> m : Measurable f;  C W : X → ℝ;  c : Continuous C;  w : LocallyIntegrable W volume
 --> h : ∀ᵐ (x : X), HasDerivAt (fun t => f (x + t • v)) (d x) 0 ∧ ∀ (t : ℝ), |t| ≤ 1 → |f (x + t • v)| ≤ C x ∧ |f (x + t • v) - f x| ≤ W x * |t|
 have i:Integrable f := (integrableOn_iff_integrable_of_support_subset (subset_tsupport f)).1 (Integrable.mono' (c.continuousOn.integrableOn_compact s) m.aestronglyMeasurable (ae_restrict_of_ae (h.mono fun x h=>by simpa using (h.2 0 (by simp)).1)))
 let K:=Metric.cthickening ‖v‖ (tsupport f)
 have k:IsCompact K := IsCompact.cthickening s
 have ib:=(w.integrableOn_isCompact k).integrable_indicator k.measurableSet
 --> ib : Integrable (K.indicator W) volume
 let F (t:ℝ) x := t⁻¹*(f (x+t•v)-f x)
 have iF t:Integrable (F t) := ((i.comp_add_right _).sub i).const_mul _
 have l:∀ᵐx,Tendsto (F · x) (𝓝[>]0) (𝓝 (d x)) := h.mono fun x h=>by simpa [F] using h.1.tendsto_slope_zero_right
 have b:∀ᵐx,∀t∈Set.Ioo (0:ℝ) 1,‖F t x‖≤K.indicator W x := h.mono fun x h t u=>by
  --> x : X
  --> h : HasDerivAt (fun t => f (x + t • v)) (d x) 0 ∧ ∀ (t : ℝ), |t| ≤ 1 → |f (x + t • v)| ≤ C x ∧ |f (x + t • v) - f x| ≤ W x * |t|
  --> t : ℝ;  u : t ∈ Set.Ioo 0 1  ⊢ ‖F t x‖ ≤ K.indicator W x
  have t1:|t|≤1 := by rw [abs_of_pos u.1];/-> ⊢ t ≤ 1 -/ exact u.2.le
  by_cases e:x∈K
  --> e : x ∈ K
  · simp only [Set.indicator_of_mem e,F,norm_eq_abs,abs_mul,abs_inv]
    --> ⊢ |t|⁻¹ * |f (x + t • v) - f x| ≤ W x
    rw [inv_mul_le_iff₀' (abs_pos.2 u.1.ne')];/-> ⊢ |f (x + t • v) - f x| ≤ W x * |t| -/ exact (h.2 t t1).2
  --> e : x ∉ K
  · have z (t:ℝ) (u:|t|≤1):f (x+t•v)=0 := image_eq_zero_of_notMem_tsupport fun q=>e (Metric.mem_cthickening_of_dist_le _ _ _ _ q (by simpa [norm_smul] using mul_le_of_le_one_left (norm_nonneg v) u))
    have y:f x=0 := by simpa using z 0 (by simp)
    simp [F,e,y,z t t1]
 have o:∀ᶠt in 𝓝[>](0:ℝ),t∈Set.Ioo (0:ℝ) 1 := Ioo_mem_nhdsGT one_pos
 refine ⟨ib.mono' (aestronglyMeasurable_of_tendsto_ae _ (fun t=>(iF t).1) l) ((l.and b).mono fun x h=>le_of_tendsto h.1.norm (o.mono h.2)),?_⟩
 --> ⊢ ∫ (x : X), d x = 0
 refine tendsto_nhds_unique (tendsto_integral_filter_of_dominated_convergence _ (.of_forall fun t=>(iF t).1) (o.mono fun t u=>b.mono fun x h=>h t u) ib l) (tendsto_const_nhds.congr fun t=>?_)
 --> t : ℝ  ⊢ 0 = ∫ (a : X), F t a
 simp only [F];rw [integral_const_mul,integral_sub (i.comp_add_right _) i,integral_add_right_eq_self];/-> ⊢ 0 = t⁻¹ * ((∫ (x : X), f x) - ∫ (a : X), f a) -/ simp
def R (i j:Fin 4) (x:X):ℝ := ‖x i-x j‖
def U (i j:Fin 4) (k:Fin 3) (x:X):ℝ := (x i-x j) k/R i j x
lemma rp {i j} (h:i≠j):∀ᵐx,0<R i j x := by
 have k:=Measure.addHaar_submodule (volume:Measure X) (LinearMap.ker ((LinearMap.proj i:X→ₗ[ℝ]Space)-LinearMap.proj j)) (fun e=>by
  --> e : (LinearMap.proj i - LinearMap.proj j).ker = ⊤  ⊢ False
  have:=Submodule.eq_top_iff'.1 e (ee i 0)
  --> this : ee i 0 ∈ (LinearMap.proj i - LinearMap.proj j).ker
  simp [ee,h.symm] at this)
 --> k : volume ↑(LinearMap.proj i - LinearMap.proj j).ker = 0
 exact (measure_eq_zero_iff_ae_notMem.1 k).mono fun x h=>by simpa [R] using h
lemma sh (x v:X) (t:ℝ) (i j):(x+t•v) i-(x+t•v) j=x i-x j+t•(v i-v j) := by simp;/-> ⊢ x i + t • v i - (x j + t • v j) = x i - x j + t • (v i - v j) -/ module
lemma rl (i j x v) (t:ℝ):|R i j (x+t•v)-R i j x|≤R i j v*|t| := by
 unfold R;rw [sh];/-> ⊢ |‖x i - x j + t • (v i - v j)‖ - ‖x i - x j‖| ≤ ‖v i - v j‖ * |t| -/ exact (abs_norm_sub_norm_le _ _).trans (by simp [norm_smul,mul_comm])
def Mv (v:X) (i j:Fin 4) (k:Fin 3) (s:ℝ) := i≠j ∧ v i-v j=s•EuclideanSpace.single k 1
lemma rd {v i j k s x} (h:Mv v i j k s) (p:0<R i j x):HasDerivAt (fun t:ℝ=>R i j (x+t•v)) (s*U i j k x) 0 := by
 have a:=(ln (x i-x j) (v i-v j)).norm_sq.sqrt (by simpa [R] using p)
 --> a : HasDerivAt (fun y => √(‖x i - x j + y • (v i - v j)‖ ^ 2)) (2 * inner ℝ (x i - x j + 0 • (v i - v j)) (v i - v j) / (2 * √(‖x i - x j + 0 • (v i - v j)‖ ^ 2))) 0
 simp only [sqrt_sq (norm_nonneg _)] at a
 --> a : HasDerivAt (fun y => ‖x i - x j + y • (v i - v j)‖) (… / (2 * ‖x i - x j + 0 • (v i - v j)‖)) 0
 simp only [R,sh];refine a.congr_deriv ?_
 --> ⊢ 2 * inner ℝ (x i - x j + 0 • (v i - v j)) (v i - v j) / (2 * ‖x i - x j + 0 • (v i - v j)‖) = s * U i j k x
 simp [h.2,real_inner_smul_right,EuclideanSpace.inner_single_right,U,R];/-> ⊢ 2 * (s * ((x i).ofLp k - (x j).ofLp k)) / (2 * ‖x i - x j‖) = s * (((x i).ofLp k - (x j).ofLp k) / ‖x i - x j‖) -/ ring
lemma G.r {v i j k s} (h:Mv v i j k s):G v (R i j) (fun x=>s*U i j k x) :=
 .lip (by unfold R;fun_prop) _ (rl i j · v) ((rp h.1).mono fun _=>rd h)
lemma G.u {v i j k s} (h:Mv v i j k s):G v (U i j k) (fun x=>s*(1-U i j k x^2)/R i j x) := by
 have b x:|U i j k x|≤1 := by
  rw [U,R,abs_div,abs_norm];/-> ⊢ |(x i - x j).ofLp k| / ‖x i - x j‖ ≤ 1 -/ exact div_le_one_of_le₀ (PiLp.norm_apply_le (x i-x j) k) (norm_nonneg _)
 refine ⟨by unfold U R;fun_prop,fun _=>1,fun x=>(|s|+R i j v)/R i j x,continuous_const,(locr i j).continuous_mul continuous_const,(rp h.1).mono fun x p=>?_⟩
 --> x : X;  p : 0 < R i j x
 --> ⊢ HasDerivAt (fun t => U i j k (x + t • v)) ((fun x => s * (1 - U i j k x ^ 2) / R i j x) x) 0 ∧ ∀ (t : ℝ), |t| ≤ 1 → |U i j k (x + t • v)| ≤ (fun x => 1) x ∧ |U i j k (x + t • v) - U i j k x| ≤ (fun x => (|s| + R i j v) / R i j x) x * |t|
 have e (t:ℝ):((x+t•v) i-(x+t•v) j) k=(x i-x j) k+t•s := by rw [sh,h.2];/-> ⊢ (x i - x j + t • s • EuclideanSpace.single k 1).ofLp k = (x i - x j).ofLp k + t • s -/ simp
 refine ⟨?_,fun t _=>⟨b _,?_⟩⟩
 --> ⊢ HasDerivAt (fun t => U i j k (x + t • v)) ((fun x => s * (1 - U i j k x ^ 2) / R i j x) x) 0
 · simp only [U,e];refine ((ln _ s).fun_div (rd h p) (by simpa using p.ne')).congr_deriv ?_
   --> ⊢ (s * R i j (x + 0 • v) - ((x i - x j).ofLp k + 0 • s) * (s * U i j k x)) / R i j (x + 0 • v) ^ 2 = s * (1 - ((x i - x j).ofLp k / R i j x) ^ 2) / R i j x
   simp only [zero_smul,add_zero,U];/-> ⊢ (s * R i j x - (x i - x j).ofLp k * (s * ((x i - x j).ofLp k / R i j x))) / R i j x ^ 2 = … -/ field_simp
 --> t : ℝ;  x✝ : |t| ≤ 1
 --> ⊢ |U i j k (x + t • v) - U i j k x| ≤ (fun x => (|s| + R i j v) / R i j x) x * |t|
 · have m y:U i j k y*R i j y=(y i-y j) k := div_mul_cancel_of_imp fun z=>by rw [norm_eq_zero.1 z];/-> y : X;  z : R i j y = 0  ⊢ WithLp.ofLp 0 k = 0 -/ rfl
   have q:U i j k (x+t•v)-U i j k x=(t*s-U i j k (x+t•v)*(R i j (x+t•v)-R i j x))/R i j x := by
    rw [eq_div_iff p.ne'];have:=e t;rw [smul_eq_mul] at this;/-> this : ((x + t • v) i - (x + t • v) j).ofLp k = (x i - x j).ofLp k + t * s  ⊢ (U i j k (x + t • v) - U i j k x) * R i j x = t * s - U i j k (x + t • v) * (R i j (x + t • v) - R i j x) -/ linarith [m x,m (x+t•v)]
   rw [q,abs_div,abs_of_pos p,div_mul_eq_mul_div];gcongr 1
   --> ⊢ |t * s - U i j k (x + t • v) * (R i j (x + t • v) - R i j x)| ≤ (|s| + R i j v) * |t|
   exact (abs_sub _ _).trans (by linarith [abs_mul t s,am (b (x+t•v)) (rl i j x v t)])
def JJ (i j:Fin 4) (x:X):ℝ := (1+9000*(R i 3 x+R j 3 x))⁻¹
lemma G.j {v i j k} (h:Mv v i 3 k 1) (g:Mv v j 3 k 0):G v (JJ i j) (fun x=> -9000*U i 3 k x*JJ i j x^2) := by
 have p x:1+9000*(R i 3 x+R j 3 x)≠0 := by unfold R;/-> ⊢ 1 + 9000 * (‖x i - x 3‖ + ‖x j - x 3‖) ≠ 0 -/ positivity
 have b x:|JJ i j x|≤1 := by unfold JJ R;rw [abs_of_pos (by positivity)];/-> ⊢ (1 + 9000 * (‖x i - x 3‖ + ‖x j - x 3‖))⁻¹ ≤ 1 -/ exact inv_le_one_of_one_le₀ (le_add_of_nonneg_right (by positivity))
 have e (x) (t:ℝ):R j 3 (x+t•v)=R j 3 x := by unfold R;rw [sh,g.2];/-> ⊢ ‖x j - x 3 + t • 0 • EuclideanSpace.single k 1‖ = ‖x j - x 3‖ -/ simp
 refine .lip (Continuous.inv₀ (by unfold R;fun_prop) p) (9000*R i 3 v) (fun x t=>?_) ((rp h.1).mono fun x q=>?_)
 --> x : X;  t : ℝ  ⊢ |JJ i j (x + t • v) - JJ i j x| ≤ 9000 * R i 3 v * |t|
 · have q:JJ i j (x+t•v)-JJ i j x=JJ i j (x+t•v)*(-9000*(R i 3 (x+t•v)-R i 3 x))*JJ i j x := by
    unfold JJ;rw [inv_sub_inv' (p _) (p _),e];/-> ⊢ (1 + 9000 * (R i 3 (x + t • v) + R j 3 x))⁻¹ * (1 + 9000 * (R i 3 x + R j 3 x) - (1 + 9000 * (R i 3 (x + t • v) + R j 3 x))) * (1 + 9000 * (R i 3 x + R j 3 x))⁻¹ = (1 + 9000 * (R i 3 (x + t • v) + R j 3 x))⁻¹ * … * (1 + 9000 * (R i 3 x + R j 3 x))⁻¹ -/ ring
   rw [q];/-> ⊢ |JJ i j (x + t • v) * (-9000 * (R i 3 (x + t • v) - R i 3 x)) * JJ i j x| ≤ 9000 * R i 3 v * |t| -/ exact (am (am (b _) (am le_rfl (rl ..))) (b _)).trans (by simp [mul_assoc])
 --> x : X;  q : 0 < R i 3 x
 --> ⊢ HasDerivAt (fun t => JJ i j (x + t • v)) (-9000 * U i 3 k x * JJ i j x ^ 2) 0
 · simp only [JJ,e];refine (((((rd h q).add_const _).const_mul _).const_add _).fun_inv (by simpa using p x)).congr_deriv ?_
   --> ⊢ -(9000 * (1 * U i 3 k x)) / (1 + 9000 * (R i 3 (x + 0 • v) + R j 3 x)) ^ 2 = -9000 * U i 3 k x * (1 + 9000 * (R i 3 x + R j 3 x))⁻¹ ^ 2
   simp [div_eq_mul_inv]
lemma G.pow {v f d} (h:G v f d) (n:ℕ):G v (fun x=>f x^(n+1)) (fun x=>(n+1)*f x^n*d x) := by
 induction n with
 --> ⊢ G v (fun x => f x ^ (0 + 1)) fun x => (↑0 + 1) * f x ^ 0 * d x
 | zero => simpa using h
 --> k : G v (fun x => f x ^ (n + 1)) fun x => (↑n + 1) * f x ^ n * d x
 --> ⊢ G v (fun x => f x ^ (n + 1 + 1)) fun x => (↑(n + 1) + 1) * f x ^ (n + 1) * d x
 | succ n k => exact (k.mul h).eq (fun x=>by ring) (fun x=>by push_cast;/-> x : X  ⊢ (↑n + 1) * f x ^ n * d x * f x + f x ^ (n + 1) * d x = (↑n + 1 + 1) * f x ^ (n + 1) * d x -/ ring)
inductive Ex | c (n:ℤ) | x | y | z | add (a b:Ex) | mul (a b:Ex)
infixl:65 " +. " => Ex.add
infixl:70 " *. " => Ex.mul
def ev (x y z:ℝ):Ex→ℝ
 | .c n=>n | .x=>x | .y=>y | .z=>z | .add a b=>ev x y z a+ev x y z b | .mul a b=>ev x y z a*ev x y z b
def df (x y z:ℤ):Ex→Ex
 | .c _=>.c 0 | .x=>.c x | .y=>.c y | .z=>.c z | .add a b=>df x y z a +. df x y z b | .mul a b=>df x y z a *. b +. a *. df x y z b
def sw:Ex→Ex
 | .c n=>.c n | .x=>.y | .y=>.x | .z=>.z | .add a b=>sw a +. sw b | .mul a b=>sw a *. sw b
lemma esw (x y z e):ev x y z (sw e)=ev y x z e := by induction e <;> simp [sw,ev, *]
def EV (i j x) := ev (R j 3 x+R i j x-R i 3 x) (R i 3 x+R i j x-R j 3 x) (R i 3 x+R j 3 x-R i j x)
lemma G.e {v i j k} (a:Mv v i 3 k 1) (b:Mv v j 3 k 0) (c:Mv v i j k 1) (e):G v (EV i j · e) (fun x=>EV i j x (df (-1) 1 1 e)*U i 3 k x+EV i j x (df 1 1 (-1) e)*U i j k x) := by
 have a:=G.r a;have b:=G.r b;have c:=G.r c;have m:=G.c v (-1)
 --> a : G v (R i 3) fun x => 1 * U i 3 k x;  b : G v (R j 3) fun x => 0 * U j 3 k x
 --> c : G v (R i j) fun x => 1 * U i j k x;  m : G v (fun x => -1) fun x => 0
 induction e with
 --> n : ℤ
 --> ⊢ G v (fun x => EV i j x (Ex.c n)) fun x => EV i j x (df (-1) 1 1 (Ex.c n)) * U i 3 k x + EV i j x (df 1 1 (-1) (Ex.c n)) * U i j k x
 | c n => apply (G.c v n).eq <;> simp [EV,ev,df]
 --> ⊢ G v (fun x => EV i j x Ex.x) fun x => EV i j x (df (-1) 1 1 Ex.x) * U i 3 k x + EV i j x (df 1 1 (-1) Ex.x) * U i j k x
 | x => apply ((b.add c).add (m.mul a)).eq <;> intro x <;> simp only [EV,ev,df] <;> push_cast <;> ring
 --> ⊢ G v (fun x => EV i j x Ex.y) fun x => EV i j x (df (-1) 1 1 Ex.y) * U i 3 k x + EV i j x (df 1 1 (-1) Ex.y) * U i j k x
 | y => apply ((a.add c).add (m.mul b)).eq <;> intro x <;> simp only [EV,ev,df] <;> push_cast <;> ring
 --> ⊢ G v (fun x => EV i j x Ex.z) fun x => EV i j x (df (-1) 1 1 Ex.z) * U i 3 k x + EV i j x (df 1 1 (-1) Ex.z) * U i j k x
 | z => apply ((a.add b).add (m.mul c)).eq <;> intro x <;> simp only [EV,ev,df] <;> push_cast <;> ring
 --> p : G v (fun x => EV i j x a✝) fun x => EV i j x (df (-1) 1 1 a✝) * U i 3 k x + EV i j x (df 1 1 (-1) a✝) * U i j k x
 --> q : G v (fun x => EV i j x b✝) fun x => EV i j x (df (-1) 1 1 b✝) * U i 3 k x + EV i j x (df 1 1 (-1) b✝) * U i j k x
 --> ⊢ G v (fun x => EV i j x (a✝ +. b✝)) fun x => EV i j x (df (-1) 1 1 (a✝ +. b✝)) * U i 3 k x + EV i j x (df 1 1 (-1) (a✝ +. b✝)) * U i j k x
 | add _ _ p q => apply (p.add q).eq <;> intro x <;> simp only [EV,ev,df] <;> push_cast <;> ring
 --> p : G v (fun x => EV i j x a✝) fun x => EV i j x (df (-1) 1 1 a✝) * U i 3 k x + EV i j x (df 1 1 (-1) a✝) * U i j k x
 --> q : G v (fun x => EV i j x b✝) fun x => EV i j x (df (-1) 1 1 b✝) * U i 3 k x + EV i j x (df 1 1 (-1) b✝) * U i j k x
 --> ⊢ G v (fun x => EV i j x (a✝ *. b✝)) fun x => EV i j x (df (-1) 1 1 (a✝ *. b✝)) * U i 3 k x + EV i j x (df 1 1 (-1) (a✝ *. b✝)) * U i j k x
 | mul _ _ p q => apply (p.mul q).eq <;> intro x <;> simp only [EV,ev,df] <;> push_cast <;> ring
def la {α:Type} (f:α→α→α) (p:List α):List α→List α := p.rec id fun a s r q=>q.casesOn (a::s) fun b t=>f a b::r t
def lm {α:Type} (f g:α→α→α) (z:α) (p q:List α):List α := p.rec [] fun a _ r=>la f (q.rec [] fun b _ s=>g a b::s) (z::r)
def le' {α:Type} (e:α→ℝ) (x:ℝ):List α→ℝ | []=>0 | a::p=>e a+x*le' e x p
def Ok {α:Type} (e:α→ℝ) (f g:α→α→α) (z:α) := (∀a b,e (f a b)=e a+e b) ∧ (∀a b,e (g a b)=e a*e b) ∧ e z=0
lemma Ok.up {α e f g z} (h:@Ok α e f g z) (x):Ok (le' e x) (la f) (lm f g z) [] := by
 have A p:∀q,le' e x (la f p q)=le' e x p+le' e x q := by
  induction p with
  --> ⊢ ∀ (q : List α), le' e x (la f [] q) = le' e x [] + le' e x q
  | nil => simp [la,le']
  | cons a p k =>
   --> a : α;  k : ∀ (q : List α), le' e x (la f p q) = le' e x p + le' e x q
   --> ⊢ ∀ (q : List α), le' e x (la f (a :: p) q) = le' e x (a :: p) + le' e x q
   rintro (_|⟨b,q⟩)
   --> ⊢ le' e x (la f (a :: p) []) = le' e x (a :: p) + le' e x []
   · simp [la,le']
   --> b : α;  q : List α  ⊢ le' e x (la f (a :: p) (b :: q)) = le' e x (a :: p) + le' e x (b :: q)
   · change le' e x (f a b::la f p q)=_;simp only [le',k,h.1];/-> ⊢ e a + e b + x * (le' e x p + le' e x q) = e a + x * le' e x p + (e b + x * le' e x q) -/ ring
 have B (a) (q:List α):le' e x (q.rec [] fun b _ s=>g a b::s)=e a*le' e x q := by
  induction q with
  --> ⊢ le' e x (List.rec [] (fun b x s => g a b :: s) []) = e a * le' e x []
  | nil => simp [le']
  --> b : α;  k : le' e x (List.rec [] (fun b x s => g a b :: s) q) = e a * le' e x q
  --> ⊢ le' e x (List.rec [] (fun b x s => g a b :: s) (b :: q)) = e a * le' e x (b :: q)
  | cons b q k => simp only [le',k,h.2.1];/-> ⊢ e a * e b + x * (e a * le' e x q) = e a * (e b + x * le' e x q) -/ ring
 --> B : ∀ (a : α) (q : List α), le' e x (List.rec [] (fun b x s => g a b :: s) q) = e a * le' e x q
 refine ⟨A,fun p q=>?_,rfl⟩
 --> p q : List α  ⊢ le' e x (lm f g z p q) = le' e x p * le' e x q
 unfold lm
 --> ⊢ le' e x (List.rec [] (fun a x r => la f (List.rec [] (fun b x s => g a b :: s) q) (z :: r)) p) = le' e x p * le' e x q
 induction p with
 --> ⊢ le' e x (List.rec [] … []) = le' e x [] * le' e x q
 | nil => simp [le']
 --> a : α
 --> k : le' e x (List.rec [] (fun a x r => la f (List.rec [] (fun b x s => g a b :: s) q) (z :: r)) p) = le' e x p * le' e x q
 --> ⊢ le' e x (List.rec [] … (a :: p)) = le' e x (a :: p) * le' e x q
 | cons a p k => simp only [A,B,le',k,h.2.2];/-> ⊢ e a * le' e x q + (0 + x * (le' e x p * le' e x q)) = (e a + x * le' e x p) * le' e x q -/ ring
def nf (e:Ex):List (List (List ℤ)) := e.rec (fun n=>if n=0 then [] else [[[n]]]) [[],[[1]]] [[[],[1]]] [[[0,1]]] (fun _ _=>la (la (la Int.add))) (fun _ _=>lm (la (la Int.add)) (lm (la Int.add) (lm Int.add Int.mul 0) []) [])
lemma lpos {α e x} (p:List α) (h:0≤x) (k:∀a∈p,0≤e a):0≤le' e x p := by
 induction p with
 --> k : ∀ a ∈ [], 0 ≤ e a  ⊢ 0 ≤ le' e x []
 | nil => rfl
 --> a : α;  i : (∀ a ∈ p, 0 ≤ e a) → 0 ≤ le' e x p;  k : ∀ a_1 ∈ a :: p, 0 ≤ e a_1
 --> ⊢ 0 ≤ le' e x (a :: p)
 | cons a p i => simp at k;/-> k : 0 ≤ e a ∧ ∀ a ∈ p, 0 ≤ e a -/ exact add_nonneg k.1 (mul_nonneg h (i k.2))
lemma epos {x y z} (a:0≤x) (b:0≤y) (c:0≤z) (e) (h:((nf e).all fun p=>p.all fun q=>q.all (0≤·))=true):0≤ev x y z e := by
 have o:Ok (fun n:ℤ=>(n:ℝ)) Int.add Int.mul 0 := ⟨Int.cast_add,Int.cast_mul,Int.cast_zero⟩
 have o:=((o.up z).up y).up x
 --> o : Ok (le' (le' (le' (fun n => ↑n) z) y) x) (la (la (la Int.add))) (lm (la (la Int.add)) (lm (la Int.add) (lm Int.add Int.mul 0) []) []) []
 have k e:ev x y z e=le' (le' (le' (fun n:ℤ=>(n:ℝ)) z) y) x (nf e) := by
  induction e with
  --> h : ((nf e).all fun p => p.all fun q => q.all fun x => decide (0 ≤ x)) = true
  --> p : ev x y z a✝ = le' (le' (le' (fun n => ↑n) z) y) x (nf a✝)
  --> q : ev x y z b✝ = le' (le' (le' (fun n => ↑n) z) y) x (nf b✝)
  --> ⊢ ev x y z (a✝ +. b✝) = le' (le' (le' (fun n => ↑n) z) y) x (nf (a✝ +. b✝))
  | add _ _ p q => rw [ev,p,q];/-> ⊢ le' (le' (le' (fun n => ↑n) z) y) x (nf a✝) + le' (le' (le' (fun n => ↑n) z) y) x (nf b✝) = … -/ exact (o.1 _ _).symm
  --> h : ((nf e).all fun p => p.all fun q => q.all fun x => decide (0 ≤ x)) = true
  --> p : ev x y z a✝ = le' (le' (le' (fun n => ↑n) z) y) x (nf a✝)
  --> q : ev x y z b✝ = le' (le' (le' (fun n => ↑n) z) y) x (nf b✝)
  --> ⊢ ev x y z (a✝ *. b✝) = le' (le' (le' (fun n => ↑n) z) y) x (nf (a✝ *. b✝))
  | mul _ _ p q => rw [ev,p,q];/-> ⊢ le' (le' (le' (fun n => ↑n) z) y) x (nf a✝) * le' (le' (le' (fun n => ↑n) z) y) x (nf b✝) = … -/ exact (o.2.1 _ _).symm
  --> h : ((nf e).all fun p => p.all fun q => q.all fun x => decide (0 ≤ x)) = true;  n : ℤ
  --> ⊢ ev x y z (Ex.c n) = le' (le' (le' (fun n => ↑n) z) y) x (nf (Ex.c n))
  | c n => by_cases h:n=0 <;> simp [nf,ev,le',h]
  | _ => simp [nf,ev,le']
 simp only [List.all_eq_true,decide_eq_true_eq] at h
 --> h : ∀ x ∈ nf e, ∀ x_1 ∈ x, ∀ x ∈ x_1, 0 ≤ x
 rw [k];/-> ⊢ 0 ≤ le' (le' (le' (fun n => ↑n) z) y) x (nf e) -/ exact lpos _ a fun p i=>lpos _ b fun q j=>lpos _ c fun n m=>by exact_mod_cast h p i q j n m
def P0:Ex := ((((Ex.c (16000041656766080)) +. Ex.z *. ((Ex.c (855980972486704000000)) +. Ex.z *. ((Ex.c (19409070729416726400000000)) +. Ex.… (a table of numbers)
def P1:Ex := ((((Ex.c (656941709360832)) +. Ex.z *. ((Ex.c (42622623856656320000)) +. Ex.z *. ((Ex.c (532564124911657600000000)) +. Ex.z *. … (a table of numbers)
def P2:Ex := ((((Ex.c (-1599587264513984)) +. Ex.z *. ((Ex.c (-86407388394168960000)) +. Ex.z *. ((Ex.c (-1944074655825118400000000)) +. Ex.… (a table of numbers)
def ea:=Ex.y +. Ex.z
def eb:=Ex.x +. Ex.z
def ec:=Ex.x +. Ex.y
def ng (e:Ex):=Ex.c (-1) *. e
def eD:=Ex.c 1 +. Ex.c 4500 *. (ea +. eb)
def ew:=Ex.c 2 *. ea *. eb *. ec
def eu:=ec *. (ea *. ea +. eb *. eb +. ng (ec *. ec))
def ex:=eb *. (ea *. ea +. ec *. ec +. ng (eb *. eb))
def et:=ea *. (ea *. ea +. ng (eb *. eb +. ec *. ec))
def d1 (e:Ex):=eD *. df (-1) 1 1 e +. (Ex.c (-54000)) *. e
def d3 (e:Ex):=eD *. df 1 1 (-1) e
def dv:=ew *. (d1 P0 +. d3 P2) +. ex *. (d3 P0 +. d1 P2) +. eu *. d1 P1 +. et *. d3 P1 +. Ex.c 8 *. eD *. eb *. (ec *. P0 +. ea *. P2)
def mx (a b:Ex):=(Ex.c (52657676345949600)) *. a +. (Ex.c (-2720451609371200)) *. b
def Q0:=mx P0 (sw P1)
def Q1:=mx P1 (sw P0)
def Q2:=mx P2 (ng (sw P2))
def qq:=Q0 *. (ew *. P0 +. eu *. P1 +. ex *. P2) +. Q1 *. (eu *. P0 +. ew *. P1 +. et *. P2) +. Q2 *. (ex *. P0 +. et *. P1 +. ew *. P2)
def hf:=eD *. (eD *. (eD *. (eD *. (eD *. ((Ex.c (89282181322880000000000000000)) *. dv +. eD *. (eD *. (eD *. (eD *. (eD *. (eD *. (eD *. ((Ex.c (571405960466432000000000000000000000000000000)) *. (Ex.c 2 *. ea *. eb +. Ex.c (-20) *. eb *. ec) +. (Ex.c (11838342976466700861440000000000000000000000000000)) *. ew)))))))))))) +. ng qq
lemma cert:((nf (hf +. sw hf)).all fun p=>p.all fun q=>q.all (0≤·))=true := by decide +kernel
def vv (i:Fin 4) (k:Fin 3):X := ee i k-(9661/393323:ℝ)•∑l,ee l k
def Fd (i j:Fin 4) (k:Fin 3) (x:X):ℝ := (1/6400000000000000)*(JJ i j x^6*(EV i j x P0*U i 3 k x+EV i j x P1*U j 3 k x+EV i j x P2*U i j k x))
def Dv (i j:Fin 4) (x:X):ℝ := JJ i j x^(6+1)*EV i j x dv/(6400000000000000*16*R i 3 x*R j 3 x*R i j x)
lemma r2 (i j x):R i j x^2=∑k,(x i k-x j k)^2 := by simp [R,EuclideanSpace.norm_sq_eq]
lemma uu (i j l m x):∑k,U i j k x*U l m k x=(R i m x^2+R j l x^2-R i l x^2-R j m x^2)/2/R i j x/R l m x := by
 simp [r2,U,Fin.sum_univ_three];ring
lemma rs (i j x):R i j x=R j i x := norm_sub_rev _ _
lemma r0 (i x):R i i x=0 := by simp [R]
lemma us (i j k x):U j i k x= -U i j k x := by simp [U,rs j i];/-> ⊢ ((x j).ofLp k - (x i).ofLp k) / R i j x = -(((x i).ofLp k - (x j).ofLp k) / R i j x) -/ ring
lemma Es (i j x e):EV i j x (sw e)=EV j i x e := by simp only [EV,esw,rs j i,add_comm]
lemma Ea (i j x a b):EV i j x (a +. b)=EV i j x a+EV i j x b := rfl
lemma Em (i j x a b):EV i j x (a *. b)=EV i j x a*EV i j x b := rfl
lemma Ec (i j x n):EV i j x (.c n)=n := rfl
lemma Eb (i j x):EV i j x ea=2*R i 3 x ∧ EV i j x eb=2*R j 3 x ∧ EV i j x ec=2*R i j x ∧ EV i j x eD=(JJ i j x)⁻¹ := by
 refine ⟨?_,?_,?_,?_⟩ <;> simp [EV,ev,ea,eb,ec,eD,JJ] <;> ring
lemma jp (i j x):0<JJ i j x := by unfold JJ R;/-> ⊢ 0 < (1 + 9000 * (‖x i - x 3‖ + ‖x j - x 3‖))⁻¹ -/ positivity
lemma gram3 (p q r:Fin 3→ℝ) (a b c d e f:ℝ):∑k,(a*p k+b*q k+c*r k)*(d*p k+e*q k+f*r k)=a*d*∑k,p k*p k+b*e*∑k,q k*q k+c*f*∑k,r k*r k+(a*e+b*d)*∑k,p k*q k+(a*f+c*d)*∑k,p k*r k+(b*f+c*e)*∑k,q k*r k := by simp only [Fin.sum_univ_three];ring
def Nul (f:X→ℝ) (i j x) := Dv i j x*f x^2+∑k,2*f x*Fd i j k x*fderiv ℝ f x (vv i k)
lemma ibp {f} (h:particles.IsState f) (i j:Fin 4) (n:i≠3∧j≠3∧i≠j):HI (Nul f i j) 0 := by
 obtain ⟨n1,n2,n3⟩:=n
 --> n1 : i ≠ 3;  n2 : j ≠ 3;  n3 : i ≠ j
 have m (k l m):vv i k l-vv i k m=ee i k l-ee i k m := by simp [vv,ee,Finset.sum_apply]
 have a k:Mv (vv i k) i 3 k 1 := ⟨n1,by simp [m,ee,n1.symm]⟩
 have b k:Mv (vv i k) j 3 k 0 := ⟨n2,by simp [m,ee,n1.symm,n3.symm]⟩
 have c k:Mv (vv i k) i j k 1 := ⟨n3,by simp [m,ee,n3.symm]⟩
 have e k:=G.e (a k) (b k) (c k)
 --> e : ∀ (k : Fin 3) (e : Ex), G (vv i k) (fun x => EV i j x e) fun x => EV i j x (df (-1) 1 1 e) * U i 3 k x + EV i j x (df 1 1 (-1) e) * U i j k x
 have g k:=(((G.j (a k) (b k)).pow 5).mul ((((e k P0).mul (G.u (a k))).add ((e k P1).mul (G.u (b k)))).add ((e k P2).mul (G.u (c k))))).mul ((G.st h _).mul (G.st h _))
 have z:=(HI.sum fun k=>(g k).zero (h.2.1.mono fun x hx z=>hx (by simp [z]))).mul (1/6400000000000000)
 have T {f g v} (h:HI f v) (z:v=0) (e:f=ᵐ[volume]g):HI g 0 := ⟨h.1.congr e,by rw [←integral_congr_ae e,h.2,z]⟩
 refine T z (by simp) ?_
 clear z g e
 filter_upwards [rp n1,rp n2,rp n3] with x p q r
 --> x : X;  p : 0 < R i 3 x;  q : 0 < R j 3 x;  r : 0 < R i j x  ⊢ (long)
 have:=jp i j x
 --> this : 0 < JJ i j x  ⊢ (long)
 let A e:=EV i j x (df (-1) 1 1 e)-6*9000*JJ i j x*EV i j x e
 let B e:=EV i j x (df 1 1 (-1) e)
 have d:Dv i j x=JJ i j x^6/6400000000000000*((A P0-EV i j x P0/R i 3 x)*∑k,U i 3 k x*U i 3 k x+(B P2-EV i j x P2/R i j x)*∑k,U i j k x*U i j k x+(B P0+A P2)*∑k,U i 3 k x*U i j k x+A P1*∑k,U i 3 k x*U j 3 k x+B P1*∑k,U j 3 k x*U i j k x+3*EV i j x P0/R i 3 x+3*EV i j x P2/R i j x) := by
  simp only [Dv,dv,d1,d3,A,B,ew,eu,ex,et,ng,Ea,Em,Ec,Eb,uu,r0,rs 3 i,rs 3 j,rs j i];push_cast;field_simp;ring
 simp only [Nul,d,A,B,Fd,Fin.sum_univ_three];push_cast;ring
def Qd (i j:Fin 4) (x:X):ℝ := ∑k,Fd i j k x*(((703977748/393323)+(703977748/354679))*Fd i j k x+((703977748/393323)-(703977748/354679))*Fd j i k x)
lemma half {i j x} (a:0<R i 3 x) (b:0<R j 3 x) (c:0<R i j x):(R i j x)⁻¹/2-5*(R i 3 x)⁻¹+Dv i j x-Qd i j x-(-1035896/25)/2=EV i j x hf*(JJ i j x^(2*6)/(13950340831700*6400000000000000^2*16*(R i 3 x*R j 3 x)*R i j x)) := by
 have:=jp i j x
 --> this : 0 < JJ i j x
 have q:Qd i j x=JJ i j x^(2*6)/(13950340831700*6400000000000000^2)*∑k,(EV i j x P0*U i 3 k x+EV i j x P1*U j 3 k x+EV i j x P2*U i j k x)*(EV i j x Q0*U i 3 k x+EV i j x Q1*U j 3 k x+EV i j x Q2*U i j k x) := by
  rw [Qd,Finset.mul_sum];refine Finset.sum_congr rfl fun k _=>?_
  --> k : Fin 3;  x✝ : k ∈ Finset.univ
  --> ⊢ Fd i j k x * ((703977748 / 393323 + 703977748 / 354679) * Fd i j k x + (703977748 / 393323 - 703977748 / 354679) * Fd j i k x) = … * (… * …)
  simp only [Fd,Q0,Q1,Q2,mx,ng,Ea,Em,Ec,Es,us i j,show JJ j i x=JJ i j x by simp only [JJ,add_comm]];push_cast;ring
 rw [q,gram3];simp only [hf,qq,Dv,ew,eu,ex,et,ng,Ea,Em,Ec,Eb,uu,r0,rs 3 i,rs 3 j,rs j i];push_cast;field_simp;ring
def Kp (p q:ℝ):ℝ := (p+q)^2/(4*(703977748/393323))+(p-q)^2/(4*(703977748/354679))
lemma pair (f:X→ℝ) (i j:Fin 4) (n:i≠3∧j≠3∧i≠j):∀ᵐx,(-1035896/25)*f x^2≤Nul f i j x+Nul f j i x+((R i j x)⁻¹-5*(R i 3 x)⁻¹-5*(R j 3 x)⁻¹)*f x^2+∑k,Kp (fderiv ℝ f x (vv i k)) (fderiv ℝ f x (vv j k)) := by
 filter_upwards [rp n.1,rp n.2.1,rp n.2.2] with x a b c
 --> x : X;  a : 0 < R i 3 x;  b : 0 < R j 3 x;  c : 0 < R i j x
 have t (i j k):0≤R i j x+R j k x-R i k x := sub_nonneg.2 (norm_sub_le_norm_sub_add_norm_sub _ _ _)
 have p:0≤EV i j x (hf +. sw hf) := epos (by linarith [t i j 3]) (by linarith [t j i 3,rs i j x]) (by linarith [t i 3 j,rs 3 j x]) _ cert
 rw [Ea,Es] at p
 --> p : 0 ≤ EV i j x hf + EV j i x hf
 have u:=half a b c
 --> u : (R i j x)⁻¹ / 2 - 5 * (R i 3 x)⁻¹ + Dv i j x - Qd i j x - -1035896 / 25 / 2 = EV i j x hf * (JJ i j x ^ (2 * 6) / (13950340831700 * 6400000000000000 ^ 2 * 16 * (R i 3 x * R j 3 x) * R i j x))
 have v:=half b a (rs i j x ▸ c)
 --> v : (R j i x)⁻¹ / 2 - 5 * (R j 3 x)⁻¹ + Dv j i x - Qd j i x - -1035896 / 25 / 2 = EV j i x hf * (JJ j i x ^ (2 * 6) / (13950340831700 * 6400000000000000 ^ 2 * 16 * (R j 3 x * R i 3 x) * R j i x))
 rw [rs j i,mul_comm (R j 3 x),show JJ j i x=JJ i j x by simp only [JJ,add_comm]] at v
 --> v : (R i j x)⁻¹ / 2 - 5 * (R j 3 x)⁻¹ + Dv j i x - Qd j i x - -1035896 / 25 / 2 = EV j i x hf * (JJ i j x ^ (2 * 6) / (… * (R i 3 x * R j 3 x) * R i j x))
 have w:=congrArg₂ (·+·) u v
 --> w : (R i j x)⁻¹ / 2 - 5 * (R i 3 x)⁻¹ + Dv i j x - Qd i j x - -1035896 / 25 / 2 + ((R i j x)⁻¹ / 2 - 5 * (R j 3 x)⁻¹ + Dv j i x - Qd j i x - -1035896 / 25 / 2) = EV i j x hf * (JJ i j x ^ (2 * 6) / (13950340831700 * 6400000000000000 ^ 2 * 16 * (R i 3 x * R j 3 x) * R i j x)) + EV j i x hf * (JJ i j x ^ (2 * 6) / (13950340831700 * 6400000000000000 ^ 2 * 16 * (R i 3 x * R j 3 x) * R i j x))
 rw [←add_mul] at w
 --> w : … = (EV i j x hf + EV j i x hf) * …
 have:=jp i j x
 --> this : 0 < JJ i j x
 have z:=mul_nonneg ((mul_nonneg p (by positivity)).trans_eq w.symm) (sq_nonneg (f x))
 --> z : 0 ≤ ((R i j x)⁻¹ / 2 - 5 * (R i 3 x)⁻¹ + Dv i j x - Qd i j x - -1035896 / 25 / 2 + ((R i j x)⁻¹ / 2 - 5 * (R j 3 x)⁻¹ + Dv j i x - Qd j i x - -1035896 / 25 / 2)) * f x ^ 2
 have s:0≤∑k,Kp (fderiv ℝ f x (vv i k)+f x*(((703977748/393323)+(703977748/354679))*Fd i j k x+((703977748/393323)-(703977748/354679))*Fd j i k x)) (fderiv ℝ f x (vv j k)+f x*(((703977748/393323)+(703977748/354679))*Fd j i k x+((703977748/393323)-(703977748/354679))*Fd i j k x)) := by unfold Kp;/-> ⊢ 0 ≤ ∑ k, (((fderiv ℝ f x) (vv i k) + … + …) ^ 2 / (4 * (703977748 / 393323)) + ((fderiv ℝ f x) (vv i k) + f x * ((703977748 / 393323 + 703977748 / 354679) * Fd i j k x + (703977748 / 393323 - 703977748 / 354679) * Fd j i k x) - ((fderiv ℝ f x) (vv j k) + f x * ((703977748 / 393323 + 703977748 / 354679) * Fd j i k x + (703977748 / 393323 - 703977748 / 354679) * Fd i j k x))) ^ 2 / (4 * (703977748 / 354679))) -/ positivity
 simp only [Nul,Qd,Kp,Fin.sum_univ_three] at z s ⊢
 linear_combination z+s
lemma lower {f} (h:particles.IsState f):3*(-1035896/25)≤particles.energy f := by
 have c:=h.1.continuous
 --> c : Continuous f
 have d:=h.1.continuous_fderiv (by simp)
 --> d : Continuous (fderiv ℝ f)
 have s:HasCompactSupport fun x=>f x^2 := h.2.1.mono fun x hx z=>hx (by simp [z])
 have n:HI (fun x=>f x^2) 1 := ⟨(c.pow 2).integrable_of_hasCompactSupport s,h.2.2.2⟩
 have k:Integrable (kinetic particles.mass f) := Continuous.integrable_of_hasCompactSupport (by unfold kinetic;fun_prop) ((h.2.1.fderiv ℝ).mono fun x hx z=>hx (by simp [kin,z]))
 have l:LocallyIntegrable particles.potential := by
  rw [funext pot];/-> ⊢ LocallyIntegrable (fun x => ∑ i, ∑ j, (if j < i then ch ↑i * ch ↑j else 0) * ‖x i - x j‖⁻¹) volume -/ exact locallyIntegrable_finset_sum _ fun i _=>locallyIntegrable_finset_sum _ fun j _=>(locr i j).continuous_mul continuous_const
 have v:Integrable (fun x=>particles.potential x*f x^2):=l.integrable_smul_right_of_hasCompactSupport (c.pow 2) s
 have b i j n:=(ibp h i j n).add (ibp h j i ⟨n.2.1,n.1,n.2.2.symm⟩)
 --> b : ∀ (i j : Fin 4), i ≠ 3 ∧ j ≠ 3 ∧ i ≠ j → HI (fun x => Nul f i j x + Nul f j i x) (0 + 0)
 have z:=(n.mul (3*(-1035896/25))).add ((((b 1 0 (by decide)).add (b 2 0 (by decide))).add (b 2 1 (by decide))).mul (-1))
 --> z : HI (fun x => 3 * (-1035896 / 25) * f x ^ 2 + -1 * (Nul f 1 0 x + Nul f 0 1 x + (Nul f 2 0 x + Nul f 0 2 x) + (Nul f 2 1 x + Nul f 1 2 x))) (3 * (-1035896 / 25) * 1 + -1 * (0 + 0 + (0 + 0) + (0 + 0)))
 refine le_trans (by rw [z.2];norm_num) (integral_mono_ae z.1 (k.add v) ?_)
 --> ⊢ (fun x => 3 * (-1035896 / 25) * f x ^ 2 + -1 * (Nul f 1 0 x + Nul f 0 1 x + (Nul f 2 0 x + Nul f 0 2 x) + (Nul f 2 1 x + Nul f 1 2 x))) ≤ᵐ[volume] fun x => kinetic particles.mass f x + particles.potential x * f x ^ 2
 filter_upwards [pair f 1 0 (by decide),pair f 2 0 (by decide),pair f 2 1 (by decide)] with x p q r
 --> x : Fin 4 → Space
 --> p : -1035896 / 25 * f x ^ 2 ≤ Nul f 1 0 x + Nul f 0 1 x + ((R 1 0 x)⁻¹ - 5 * (R 1 3 x)⁻¹ - 5 * (R 0 3 x)⁻¹) * f x ^ 2 + ∑ k, Kp ((fderiv ℝ f x) (vv 1 k)) ((fderiv ℝ f x) (vv 0 k))
 --> q : -1035896 / 25 * f x ^ 2 ≤ Nul f 2 0 x + Nul f 0 2 x + ((R 2 0 x)⁻¹ - 5 * (R 2 3 x)⁻¹ - 5 * (R 0 3 x)⁻¹) * f x ^ 2 + ∑ k, Kp ((fderiv ℝ f x) (vv 2 k)) ((fderiv ℝ f x) (vv 0 k))
 --> r : -1035896 / 25 * f x ^ 2 ≤ Nul f 2 1 x + Nul f 1 2 x + ((R 2 1 x)⁻¹ - 5 * (R 2 3 x)⁻¹ - 5 * (R 1 3 x)⁻¹) * f x ^ 2 + ∑ k, Kp ((fderiv ℝ f x) (vv 2 k)) ((fderiv ℝ f x) (vv 1 k))
 --> ⊢ 3 * (-1035896 / 25) * f x ^ 2 + -1 * (Nul f 1 0 x + Nul f 0 1 x + (Nul f 2 0 x + Nul f 0 2 x) + (Nul f 2 1 x + Nul f 1 2 x)) ≤ kinetic particles.mass f x + particles.potential x * f x ^ 2
 have t:0≤∑k,(∑i,fderiv ℝ f x (ee i k))^2 := by positivity
 have V:particles.potential x=(R 1 0 x)⁻¹+(R 2 0 x)⁻¹+(R 2 1 x)⁻¹-10*((R 0 3 x)⁻¹+(R 1 3 x)⁻¹+(R 2 3 x)⁻¹) := by
  simp only [pot,Fin.sum_univ_four];simp [ch,R,norm_sub_rev (x 3)];/-> ⊢ ‖x 1 - x 0‖⁻¹ + (‖x 2 - x 0‖⁻¹ + ‖x 2 - x 1‖⁻¹) + (-(10 * ‖x 0 - x 3‖⁻¹) + -(10 * ‖x 1 - x 3‖⁻¹) + -(10 * ‖x 2 - x 3‖⁻¹)) = ‖x 1 - x 0‖⁻¹ + ‖x 2 - x 0‖⁻¹ + ‖x 2 - x 1‖⁻¹ - 10 * (‖x 0 - x 3‖⁻¹ + ‖x 1 - x 3‖⁻¹ + ‖x 2 - x 3‖⁻¹) -/ ring
 have m:ms (0:Fin 4)=9661/10 ∧ ms (1:Fin 4)=9661/10 ∧ ms (2:Fin 4)=9661/10 ∧ ms (3:Fin 4)=36434 := by norm_num [ms]
 simp only [Pi.add_apply,Pi.pow_apply,kin,V,Kp,vv,map_sub,map_smul,map_add,smul_eq_mul,Fin.sum_univ_four,Fin.sum_univ_three,m] at p q r t ⊢
 --> t : 0 ≤ ((fderiv ℝ f x) (ee 0 0) + (fderiv ℝ f x) (ee 1 0) + (fderiv ℝ f x) (ee 2 0) + (fderiv ℝ f x) (ee 3 0)) ^ 2 + ((fderiv ℝ f x) (ee 0 1) + (fderiv ℝ f x) (ee 1 1) + (fderiv ℝ f x) (ee 2 1) + (fderiv ℝ f x) (ee 3 1)) ^ 2 + ((fderiv ℝ f x) (ee 0 2) + (fderiv ℝ f x) (ee 1 2) + (fderiv ℝ f x) (ee 2 2) + (fderiv ℝ f x) (ee 3 2)) ^ 2
 --> ⊢ (long)
 linear_combination p+q+r+(5/393323)*t
theorem main : Facts → Claim (-124307.52) ∧ ¬Claim (-124228.9101) := by
 intro F
 --> F : Facts
 obtain ⟨g,s,u⟩:=upper F
 --> g : (Fin 4 → Space) → ℝ;  s : particles.IsState g;  u : particles.energy g < -124228.9101
 have b:(-124307.52:ℝ)∈lowerBounds (particles.energy '' {f|particles.IsState f}) := by
  rintro _ ⟨f,h,rfl⟩;/-> f : (Fin 4 → Space) → ℝ;  h : f ∈ {f | particles.IsState f}  ⊢ -124307.52 ≤ particles.energy f -/ exact le_trans (by norm_num) (lower h)
 exact ⟨le_csInf ⟨_,g,s,rfl⟩ b,not_le.2 ((csInf_le ⟨_,b⟩ ⟨g,s,rfl⟩).trans_lt u)⟩
```
